# H₆²⁺: spin 2 and given symmetry: bounds proved in Lean

## Problem

I want rigorous lower and upper bounds on the lowest energy, in hartree, of H₆²⁺ as a prism of 6 nuclei with neighbours about 2.2 bohr apart, among states with total spin 2 and a wave function that is odd under (x, y, z) → (-x, -z, -y). The Hamiltonian is the nonrelativistic Coulomb one, with fixed point nuclei, and the energy includes their repulsion. The Lean file below gives their positions in bohr.

## Result

The exact value is between -1.37044 and -1.334519. The bounds differ by 2.6% of the size of the lower one.

## The claim in Lean 4

```lean
import Mathlib

open MeasureTheory

abbrev Space := EuclideanSpace ℝ (Fin 3)

/-- `N` quantum particles: their masses, their potential energy, and a condition on their wave function. -/
structure Particles (N : ℕ) where
  mass : Fin N → ℝ
  potential : (Fin N → Space) → ℝ
  Allowed : ((Fin N → Space) → ℝ) → Prop

def Particles.IsState {N : ℕ} (S : Particles N) (ψ : (Fin N → Space) → ℝ) : Prop :=
  ContDiff ℝ (⊤ : ℕ∞) ψ ∧ HasCompactSupport ψ ∧ S.Allowed ψ ∧ ∫ x, ψ x ^ 2 = 1

noncomputable def kinetic {N : ℕ} (mass : Fin N → ℝ) (ψ : (Fin N → Space) → ℝ)
    (x : Fin N → Space) : ℝ :=
  ∑ i, ∑ k, fderiv ℝ ψ x (Pi.single i (EuclideanSpace.single k 1)) ^ 2 / (2 * mass i)

noncomputable def Particles.energy {N : ℕ} (S : Particles N) (ψ : (Fin N → Space) → ℝ) : ℝ :=
  ∫ x, (kinetic S.mass ψ x + S.potential x * ψ x ^ 2)

noncomputable def Particles.groundEnergy {N : ℕ} (S : Particles N) : ℝ :=
  sInf (S.energy '' {ψ | S.IsState ψ})

/-- The Pauli principle for electrons, of which the first `up` have spin up and the rest spin down. -/
def Pauli {N : ℕ} (up : ℕ) (ψ : (Fin N → Space) → ℝ) : Prop :=
  ∀ i j : Fin N, i ≠ j → (i.val < up ↔ j.val < up) → ∀ x, ψ (x ∘ Equiv.swap i j) = -ψ x

/-- The Coulomb energy of electrons at `x`, among nuclei given as (charge, position). -/
noncomputable def coulomb {N : ℕ} (nuclei : List (ℝ × Space)) (x : Fin N → Space) : ℝ :=
  ∑ i, ((∑ j ∈ Finset.Iio i, 1 / ‖x i - x j‖) - (nuclei.map fun n => n.1 / ‖x i - n.2‖).sum)

/-- The Coulomb repulsion of the nuclei, with each pair counted once. -/
noncomputable def nuclearRepulsion : List (ℝ × Space) → ℝ
  | [] => 0
  | n :: rest => (rest.map fun m => n.1 * m.1 / ‖n.2 - m.2‖).sum + nuclearRepulsion rest

/-- `N` electrons, `up` of them with spin up, among fixed nuclei. -/
noncomputable def molecule (N up : ℕ) (nuclei : List (ℝ × Space)) : Particles N where
  mass _ := 1
  potential x := coulomb nuclei x + nuclearRepulsion nuclei
  Allowed := Pauli up

/-- The same particles, with a further condition on their wave function. -/
def Particles.restrict {N : ℕ} (S : Particles N) (P : ((Fin N → Space) → ℝ) → Prop) : Particles N :=
  { S with Allowed := fun ψ => S.Allowed ψ ∧ P ψ }

/-- The same particles, with `V` added to their potential energy. -/
def Particles.perturb {N : ℕ} (S : Particles N) (V : (Fin N → Space) → ℝ) : Particles N :=
  { S with potential := fun x => S.potential x + V x }

/-- The energy levels, by the min-max principle. They are counted from 0, with multiplicity. -/
noncomputable def Particles.level {N : ℕ} (S : Particles N) (k : ℕ) : ℝ :=
  sInf {E | ∃ ψ : Fin (k + 1) → (Fin N → Space) → ℝ, ∀ c : Fin (k + 1) → ℝ, ∑ a, c a ^ 2 = 1 →
    S.IsState (∑ a, c a • ψ a) ∧ S.energy (∑ a, c a • ψ a) ≤ E}

noncomputable def mean {N : ℕ} (f ψ : (Fin N → Space) → ℝ) : ℝ :=
  ∫ x, f x * ψ x ^ 2

/-- The value of `A` in the ground state, or its least value if there are several: the lower limit of
`A ψ` as the energy of `ψ` tends to the lowest. -/
noncomputable def Particles.groundValue {N : ℕ} (S : Particles N) (A : ((Fin N → Space) → ℝ) → ℝ) : ℝ :=
  sSup {a | ∃ ε > 0, ∀ ψ, S.IsState ψ → S.energy ψ ≤ S.groundEnergy + ε → a ≤ A ψ}

/-- Applying `g` to all the positions at once multiplies `ψ` by `s`. -/
def HasSign {N : ℕ} (g : Space → Space) (s : ℝ) (ψ : (Fin N → Space) → ℝ) : Prop :=
  ∀ x, ψ (g ∘ x) = s * ψ x

noncomputable def nuclei : List (ℝ × Space) :=
  [(1, !₂[-0.635, 0.263, -1.533]), (1, !₂[-1.533, -0.635, 0.263]), (1, !₂[0.263, -1.533, -0.635]),
   (1, !₂[0.635, 1.533, -0.263]), (1, !₂[-0.263, 0.635, 1.533]), (1, !₂[1.533, -0.263, 0.635])]

noncomputable def states : Particles 4 :=
  (molecule 4 4 nuclei).restrict fun ψ =>
    HasSign (fun r => !₂[-r 0, -r 2, -r 1]) (-1) ψ

noncomputable def quantity : ℝ :=
  states.groundEnergy

def Claim (bound : ℝ) : Prop :=
  bound ≤ quantity
```

## Numerical facts

These assertions were checked in ball arithmetic. The proof assumes them, as the proposition `Facts` about exact real numbers, with their definitions in the namespace `Numerics`. A body of `...` stands for an array in the certificate.

```python
def va(w:Nat)->Real: ...
def vc(w:Nat)->Real: ...
def vl(w:Nat)->Real: ...
def ka(w:Nat)->Real: ...
def kc(w:Nat)->Real: ...
def M()->Nat: ...
def NN()->Nat: ...
def ab()->Real: ...
dl=0.0000025
tau=0.49994
om=0.328125
@table(3,3)
def nc(d:Nat,i:Nat)->Real:
    return (0.898 if i==0 else -0.449)*sqrt(2) if d==0 else (0 if i==0 else 0.449 if i==1 else -0.449)*sqrt(6) if d==1 else (-0.635 if i==0 else 0.635)*sqrt(3)
enuc=6/sqrt(4.838424)+3/sqrt(4.8387)+6/sqrt(9.677124)
def Vg(t:Real)->Real:
    return sum(vc(w)*exp(-va(w)*t) for w in range(27))
def Vl(t:Real)->Real:
    return sum(vl(w)*exp(-va(w)*t) for w in range(27))
def Kg(t:Real)->Real:
    return sum(kc(w)*exp(-ka(w)*t) for w in range(17))
def xr(s:Nat,t:Nat)->Nat:
    return (s+t)%2+2*((s//2+t//2)%2)
def m0(a:Real,b:Real)->Real:
    return sqrt(pi/a)*exp(b**2/(4*a))
def sa(w:Nat)->Real: ...
def sc(w:Nat)->Real: ...
def ed(i:Nat)->Real: ...
def ng(i:Nat)->Nat: ...
assert all(0<=va(w) and 0<=vc(w) and 0<=vl(w) and (vl(w)==0 or 0.003<=va(w)) for w in range(27)) #v
assert all(0<=ka(w) and (ka(w)==0 or kc(w)<=0) for w in range(17)) #k
assert all(0<=sa(w) and 0<=sc(w) for w in range(7)) #s
def gr(a:Real,h:Real,i:Nat)->Real:
    return 0 if i==0 else a*exp(h*i)
def Sg(t:Real)->Real:
    return sum(sc(w)*exp(-sa(w)*t) for w in range(7))
def g1(i:Nat)->Real:
    return gr(0.0000024,0.000004,i)
def g2(i:Nat)->Real:
    return gr(0.05,0.00001,i)
def g3(i:Nat)->Real:
    return gr(0.00000000000001,0.0001,i)
def wl(t:Real)->Real:
    return 0.13125*exp(-1*t)
b0=2*ab()-om
t0=0.38
bA=t0*(om*(2*real(NN())+3)-3*b0)
bB=t0*(om**2-b0**2)
assert 0<b0 and 0<bB #b0
@table(ng(3)+1,3,4)
def ds(i:Nat,d:Nat,n:Nat)->Real:
    return max(0,max(0 if i==0 else ed(i-1)-(nc(d,n) if n<3 else 0),0 if i==ng(3) else (nc(d,n) if n<3 else 0)-ed(i)))**2
def du(i:Nat)->Real:
    return max(ed(i-1)**2,ed(i)**2)
def osc(t:Real)->Real:
    return max(bA-bB*t,0)*exp(-b0*t)
tail=bB/b0*exp(-1-b0*bA/bB)
assert all(sum(wl(ds(i,0,n)+ds(j,1,n)+ds(k,2,m)) for n in range(3) for m in range(2))+t0*exp(-b0*(ds(i,0,3)+ds(j,1,3)+ds(k,2,3)))<=tau and sum(Sg(ds(i,0,n)+ds(j,1,n)+ds(k,2,m)) for n in range(3) for m in range(2))-0.64+tail<=(osc(du(i)+du(j)+du(k)) if (0<i and i<ng(3)) and (0<j and j<ng(3)) and (0<k and k<ng(3)) else 0) for i in range(ng(3)+1) for j in range(ng(3)+1) for k in range(ng(3)+1)) #grid
assert all(Vg(g3(i))+19*wl(g3(i))<=Sg(g3(i+1))+8*wl(g3(i+1))/sqrt(g3(i+1)+0.000000000001) for i in range(ng(2))) and Vg(g3(ng(2)))+19*wl(g3(ng(2)))<=sc(0) and sa(0)==0 #loc
assert all(g2(i+1)/(1+0.002*g2(i+1))<=Kg(g2(i)**2) for i in range(ng(1))) and 500<=Kg(g2(ng(1))**2) #kg
assert all(1-dl/g1(i+1)<=g1(i)*Vg(g1(i+1)**2) for i in range(ng(0))) and 1<=g1(ng(0))*vc(0) and va(0)==0 #vg
assert all(g1(i+1)*Vl(g1(i)**2)<=1 for i in range(ng(0))) and sum(vl(w)/max(va(w),0.003) for w in range(27))<=g1(ng(0)) #vl
def nP()->Nat: ...
def pa(p:Nat)->Real: ...
def pb(p:Nat)->Real: ...
def dg(p:Nat)->Nat: ...
def pe(p:Nat,k:Nat,j:Nat)->Real: ...
def pc(p:Nat,k:Nat)->Real:
    return pe(p,k,0)+pe(p,k,1)+pe(p,k,2)
def nf(d:Nat)->Nat: ...
def nt(d:Nat,u:Nat)->Nat: ...
def fp0(d:Nat,u:Nat,e:Nat)->Nat: ...
def nxy()->Nat: ...
def ux(q:Nat)->Nat: ...
def uy(q:Nat)->Nat: ...
def bq(s:Nat,i:Nat)->Nat: ...
def bz(s:Nat,i:Nat)->Nat: ...
def nb(s:Nat)->Nat: ...
def nF(s:Nat)->Nat: ...
def cl(i:Nat)->Nat: ...
def ln(i:Nat)->Nat: ...
def ob(i:Nat,a:Nat)->Nat: ...
def P1(i:Nat,a:Nat)->Real: ...
def P2(i:Nat,a:Nat)->Real: ...
def CX(s:Nat,j:Nat,i:Nat)->Real: ...
def CY(s:Nat,j:Nat,i:Nat)->Real: ...
def Fw(s:Nat,j:Nat)->Real: ...
def Fs(a:Nat,b:Nat,c:Nat)->Nat: ...
def Fj(a:Nat,b:Nat,c:Nat)->Nat: ...
def hh(i:Nat,k:Nat)->Real: ...
def fp(d:Nat,u:Nat,e:Nat)->Nat:
    return fp0(d,u,e)%nP()
assert 0<nP() and all(0<pa(p) for p in range(nP())) #pa
def c0(p:Nat,k:Nat)->Real:
    return pc(p,k)*exp(-pb(p)**2/(4*pa(p))) if k<=dg(p) else 0
def c1(p:Nat,k:Nat)->Real:
    return c0(p,k+1)*(real(k)+1)+pb(p)*c0(p,k)-2*pa(p)*(0 if k==0 else c0(p,k-1))
@table(nP(),2,50)
def co(p:Nat,m:Nat,k:Nat)->Real:
    return c0(p,k) if m==0 else c1(p,k+1)*(real(k)+1)+pb(p)*c1(p,k)-2*pa(p)*(0 if k==0 else c1(p,k-1))
@table(nP(),2,nP(),2,49)
def cv(p:Nat,m:Nat,q:Nat,n:Nat,k:Nat)->Real:
    return sum(co(p,m,i)*co(q,n,k-i) for i in range(k+1))
def go(p:Nat,m:Nat,q:Nat,n:Nat,a:Real,b:Real,r:Nat,k:Nat,x:Real,y:Real)->Real:
    return cv(p,m,q,n,k)*x if r==0 else cv(p,m,q,n,k)*x+go(p,m,q,n,a,b,r-1,k+1,(b*x+k*y)*a,x)
def I1(p:Nat,m:Nat,q:Nat,n:Nat,a:Real,b:Real)->Real:
    return go(p,m,q,n,1/(2*a),b,dg(p)+2*m+(dg(q)+2*n),0,m0(a,b),0)
def I2(d:Nat,u:Nat,m:Nat,v:Nat,n:Nat,a:Real,c:Real,b:Real,z:Real)->Real:
    return exp(-a*c**2-b*z**2)*sum(I1(fp(d,u,e),m,fp(d,v,f),n,pa(fp(d,u,e))+pa(fp(d,v,f))+(a+b),pb(fp(d,u,e))+pb(fp(d,v,f))+2*(a*c+b*z)) for e in range(nt(d,u)) for f in range(nt(d,v)))
@table(24,50)
def hc(n:Nat,k:Nat)->Real:
    return (1 if k==0 else 0) if n==0 else 0 if n<k else 2*om*(0 if k==0 else hc(n-1,k-1))-hc(n-1,k+1)*(real(k)+1)
assert all(nt(d,u)==1 and fp(d,u,0)==u and pa(u)==ab() and pb(u)==0 and dg(u)==u and all(pc(u,k)==hc(u,k) for k in range(u+1)) for d in range(3) for u in range(NN())) #herm
@table(4,nb(0),3)
def ix(s:Nat,i:Nat,d:Nat)->Nat:
    return ux(bq(s,i)) if d==0 else uy(bq(s,i)) if d==1 else bz(s,i)
def fr(d:Nat,u:Nat,e:Nat)->Nat:
    return fp(d,u,nt(d,u)-1-e)
assert all(d==0 or all(pa(fr(d,ix(s,i,d),e))==pa(fp(d,ix(s,i,d),e)) and pb(fr(d,ix(s,i,d),e))==-pb(fp(d,ix(s,i,d),e)) and dg(fr(d,ix(s,i,d),e))==dg(fp(d,ix(s,i,d),e)) and all(pc(fr(d,ix(s,i,d),e),k)*(-1)**k==(-1)**(s//d)*pc(fp(d,ix(s,i,d),e),k) for k in range(dg(fp(d,ix(s,i,d),e))+1)) for e in range(nt(d,ix(s,i,d)))) for s in range(4) for i in range(nb(s)) for d in range(3)) #par
def hn(n:Nat)->Real:
    return factorial(n)*(2*om)**n*sqrt(pi/om)
assert all(NN()<=a+b+c or (Fs(a,b,c)<4 and M()+Fj(a,b,c)<nF(Fs(a,b,c)) and ix(Fs(a,b,c),Fj(a,b,c),0)==a and ix(Fs(a,b,c),Fj(a,b,c),1)==b and ix(Fs(a,b,c),Fj(a,b,c),2)==c and t0*(2*om*(real(NN())-real(a+b+c))/(hn(a)*hn(b)*hn(c)))<=Fw(Fs(a,b,c),M()+Fj(a,b,c))) for a in range(NN()) for b in range(NN()) for c in range(NN())) #F
assert all(M()<=nF(s) and all(0<=Fw(s,j) for j in range(nF(s))) for s in range(4)) #Fw
assert all(cl(i)<4 and all(ob(i,a)<nb(cl(i)) for a in range(ln(i))) for i in range(M())) #cl
assert all(cl(i)==cl(k) or hh(i,k)==0 for i in range(M()) for k in range(M())) #hh
@table(3,nf(1),2,nf(1),2)
def T0(d:Nat,u:Nat,m:Nat,v:Nat,n:Nat)->Real:
    return I2(d,u,m,v,n,0,0,0,0)
@table(3,nf(1),nf(1),2,27,3)
def T1(d:Nat,u:Nat,v:Nat,n:Nat,w:Nat,c:Nat)->Real:
    return I2(d,u,0,v,n,va(w),nc(d,c),0,0)
def w2(p:Nat)->Nat:
    return (p//14+p%14)%27
def T2(d:Nat,u:Nat,v:Nat,p:Nat,c:Nat,e:Nat)->Real:
    return I2(d,u,0,v,0,va(p//14),nc(d,c),va(w2(p)),nc(d,e))
@table(nf(0),nf(0),378,3,3)
def TX(u:Nat,v:Nat,p:Nat,c:Nat,e:Nat)->Real:
    return T2(0,u,v,p,c,e)
@table(nf(1),nf(1),378,3,3)
def TY(u:Nat,v:Nat,p:Nat,c:Nat,e:Nat)->Real:
    return T2(1,u,v,p,c,e) if v<=u else 0
@table(nf(2),nf(2),378)
def TZ(u:Nat,v:Nat,p:Nat)->Real:
    return (1 if p%14==0 else 2)*(vc(p//14)*vc(w2(p)))*sum(T2(2,u,v,p,c,e) for c in range(2) for e in range(2))
@table(nxy(),nxy(),378)
def XY(q:Nat,r:Nat,p:Nat)->Real:
    return sum(TX(ux(q),ux(r),p,c,e)*(TY(uy(q),uy(r),p,c,e) if uy(r)<=uy(q) else TY(uy(r),uy(q),p,c,e)) for c in range(3) for e in range(3))
def de(a:Nat,b:Nat)->Nat:
    return 1 if a==b else 0
def B0(s:Nat,i:Nat,j:Nat,e:Nat,f:Nat)->Real:
    return prod(T0(d,ix(s,i,d),de(d,e),ix(s,j,d),de(d,f)) for d in range(3))
def B1(s:Nat,i:Nat,j:Nat,f:Nat)->Real:
    return sum(vc(w)*(sum(T1(0,ix(s,i,0),ix(s,j,0),de(0,f),w,c)*T1(1,ix(s,i,1),ix(s,j,1),de(1,f),w,c) for c in range(3))*sum(T1(2,ix(s,i,2),ix(s,j,2),de(2,f),w,c) for c in range(2))) for w in range(27))
def B2(s:Nat,i:Nat,j:Nat)->Real:
    return sum(XY(bq(s,i),bq(s,j),p)*TZ(bz(s,i),bz(s,j),p) for p in range(378))
@table(4,nb(0),nb(0))
def H0(s:Nat,i:Nat,j:Nat)->Real:
    return B0(s,i,j,3,3)
@table(4,nb(0),nb(0))
def H1(s:Nat,i:Nat,j:Nat)->Real:
    return -tau*sum(B0(s,i,j,3,f) for f in range(3))-B1(s,i,j,3)+0.64*H0(s,i,j)
@table(4,nb(0),nb(0))
def H2t(s:Nat,i:Nat,j:Nat)->Real:
    return tau**2*sum(B0(s,i,j,e,f) for e in range(3) for f in range(3))+tau*sum(B1(s,i,j,f)+B1(s,j,i,f) for f in range(3))+B2(s,i,j)+0.64*(H1(s,i,j)+H1(s,j,i))-0.64**2*H0(s,i,j) if j<=i else 0
def H2(s:Nat,i:Nat,j:Nat)->Real:
    return H2t(s,i,j) if j<=i else H2t(s,j,i)
@table(4,nF(0),nb(0))
def fb(s:Nat,j:Nat,i:Nat)->Real:
    return (sum(P1(j,a)*H0(s,i,ob(j,a))+P2(j,a)*H1(s,i,ob(j,a)) for a in range(ln(j))) if cl(j)==s else 0) if j<M() else H0(s,i,j-M())
@table(4,nF(0),nb(0))
def fh(s:Nat,j:Nat,i:Nat)->Real:
    return (sum(P1(j,a)*H1(s,ob(j,a),i)+P2(j,a)*H2(s,i,ob(j,a)) for a in range(ln(j))) if cl(j)==s else 0) if j<M() else H1(s,j-M(),i)
@table(4,nF(0),nF(0))
def ff(s:Nat,i:Nat,j:Nat)->Real:
    return (sum(P1(j,a)*fb(s,i,ob(j,a))+P2(j,a)*fh(s,i,ob(j,a)) for a in range(ln(j))) if cl(j)==s else 0) if j<M() else fb(s,i,j-M())
assert psd(M(),lambda i,j:real(de(i,j))-(ff(cl(i),i,j) if cl(j)==cl(i) else 0)) #gram
@table(4,nb(0),nb(0))
def HA(s:Nat,i:Nat,j:Nat)->Real:
    return H1(s,i,j)+H2(s,i,j)/0.108
@table(4,nF(0),nb(0))
def Q1(s:Nat,k:Nat,i:Nat)->Real:
    return sum(CX(s,k,j)*HA(s,i,j) for j in range(nb(s)))-2/0.108*sum(CY(s,k,j)*fh(s,j,i) for j in range(nF(s))) if k<nF(s) and i<nb(s) else 0
@table(4,nF(0),nF(0))
def Q2(s:Nat,k:Nat,i:Nat)->Real:
    return sum(CY(s,k,j)*ff(s,i,j) for j in range(nF(s)))
@table(4,nF(0),nF(0))
def Q3(s:Nat,k:Nat,j:Nat)->Real:
    return real(de(k,j))-sum(CX(s,k,i)*fb(s,j,i) for i in range(nb(s)))
def QQ(s:Nat,k:Nat,l:Nat)->Real:
    return 2*CY(s,k,l)-sum(CX(s,k,i)*Q1(s,l,i) for i in range(nb(s)))-sum(CY(s,k,i)*Q2(s,l,i) for i in range(nF(s)))/0.108-sum(Fw(s,j)*(Q3(s,k,j)*Q3(s,l,j)) for j in range(nF(s)))
assert all(psd(nF(s),lambda k,l:QQ(s,k,l)-(hh(k,l) if k<M() and l<M() else 0)) for s in range(4)) #one
assert all(nF(s)<=M()+nb(s) for s in range(4)) #nf
def Ms()->Nat: ...
def aw()->Real: ...
def oe(i:Nat,a:Nat,d:Nat)->Nat: ...
def nm(s:Nat)->Nat: ...
def mo(s:Nat,m:Nat,d:Nat)->Nat: ...
def mi(x:Nat,y:Nat,z:Nat)->Nat: ...
def nd(s:Nat)->Nat: ...
def d1(s:Nat,a:Nat)->Nat: ...
def d2(s:Nat,a:Nat)->Nat: ...
def di(i:Nat,j:Nat)->Nat: ...
def np(s:Nat)->Nat: ...
def ns(s:Nat)->Nat: ...
def mx(s:Nat)->Nat: ...
def p1(s:Nat,a:Nat)->Nat: ...
def p2(s:Nat,a:Nat)->Nat: ...
def px(i:Nat,j:Nat)->Nat: ...
def Wd(s:Nat,a:Nat,b:Nat)->Real: ...
def nz(s:Nat)->Nat: ...
def zg(s:Nat,a:Nat,r:Nat)->Real: ...
def z0(s:Nat,r:Nat)->Real: ...
def gi(p:Nat,q:Nat)->Nat: ...
def zl(r:Nat,i:Nat)->Real: ...
def zc(i:Nat)->Real: ...
def mu()->Real: ...
def cc(i:Nat,j:Nat)->Nat:
    return xr(cl(i),cl(j))
def op(i:Nat,a:Nat,d:Nat)->Nat:
    return fp(d,ix(cl(i),ob(i,a),d),0)
assert 0<aw() and 4<=Ms() and Ms()<=M() #aw
assert all(P2(i,a)==0 and all(nt(d,ix(cl(i),ob(i,a),d))==1 and pa(op(i,a,d))==aw() and pb(op(i,a,d))==0 and dg(op(i,a,d))==oe(i,a,d) and all(pc(op(i,a,d),k)==real(de(k,oe(i,a,d))) for k in range(oe(i,a,d)+1)) for d in range(3)) for i in range(Ms()) for a in range(ln(i))) #sm
assert all(mi(mo(s,m,0),mo(s,m,1),mo(s,m,2))==m for s in range(4) for m in range(nm(s))) #mi
def ma(i:Nat,j:Nat,a:Nat,b:Nat)->Nat:
    return mi(oe(i,a,0)+oe(j,b,0),oe(i,a,1)+oe(j,b,1),oe(i,a,2)+oe(j,b,2))
assert all(ma(i,j,a,b)<nm(cc(i,j)) and all(mo(cc(i,j),ma(i,j,a,b),d)==oe(i,a,d)+oe(j,b,d) for d in range(3)) for i in range(Ms()) for j in range(Ms()) for a in range(ln(i)) for b in range(ln(j))) #ma
assert all(di(i,j)<nd(cc(i,j)) and ((d1(cc(i,j),di(i,j))==i and d2(cc(i,j),di(i,j))==j) or (d1(cc(i,j),di(i,j))==j and d2(cc(i,j),di(i,j))==i)) for i in range(Ms()) for j in range(Ms())) #di
assert all(px(i,j)<np(cc(i,j)) and p1(cc(i,j),px(i,j))==i and p2(cc(i,j),px(i,j))==j for i in range(M()) for j in range(i)) #px
assert all(p1(s,a)<M() and p2(s,a)<p1(s,a) and cc(p1(s,a),p2(s,a))==s and px(p1(s,a),p2(s,a))==a for s in range(4) for a in range(np(s))) #pp
assert all(ns(s)<=np(s) and all(p1(s,a)<Ms() for a in range(ns(s))) for s in range(4)) #ns
@table(17,70)
def Km(w:Nat,k:Nat)->Real:
    return m0(2*aw()+ka(w)-ka(w)**2/(2*aw()+ka(w)),0) if k==0 else 0 if k==1 else real(k-1)*Km(w,k-2)/(2*(2*aw()+ka(w)-ka(w)**2/(2*aw()+ka(w))))
@table(17,33,67)
def K1(w:Nat,l:Nat,k:Nat)->Real:
    return 0 if 64<k+l else sqrt(pi/(2*aw()+ka(w)))*Km(w,k) if l==0 else (2*ka(w)*K1(w,l-1,k+1)+real(l-1)*K1(w,l-2,k))/(2*(2*aw()+ka(w)))
assert all(mo(s,m,d)<=32 for s in range(4) for m in range(nm(s)) for d in range(3)) #mo
@table(4,nm(0),nm(0))
def KK(s:Nat,m:Nat,n:Nat)->Real:
    return sum(kc(w)*prod(K1(w,mo(s,n,d),mo(s,m,d)) for d in range(3)) for w in range(17))
@table(Ms(),33,33,33)
def Cb(j:Nat,x:Nat,y:Nat,z:Nat)->Real:
    return sum(P1(j,b) if oe(j,b,0)==x and oe(j,b,1)==y and oe(j,b,2)==z else 0 for b in range(ln(j)))
def Dn(i:Nat,j:Nat,x:Nat,y:Nat,z:Nat)->Real:
    return sum(P1(i,a)*Cb(j,x-oe(i,a,0),y-oe(i,a,1),z-oe(i,a,2)) if oe(i,a,0)<=x and oe(i,a,1)<=y and oe(i,a,2)<=z else 0 for a in range(ln(i)))
@table(4,mx(0),nm(0))
def DD(s:Nat,a:Nat,m:Nat)->Real:
    return Dn(d1(s,a),d2(s,a),mo(s,m,0),mo(s,m,1),mo(s,m,2))
def k0(s:Nat,m:Nat)->Nat: ...
def kn(s:Nat,m:Nat)->Nat: ...
assert all(k0(s,m)+kn(s,m)<=nm(s) and all((k0(s,m)<=n and n<k0(s,m)+kn(s,m)) or KK(s,m,n)==0 for n in range(nm(s))) for s in range(4) for m in range(nm(s))) #kz
def DKf(s:Nat,a:Nat,m:Nat,o:Nat)->Real:
    return sum(DD(s,a,o+n)*KK(s,m,o+n) for n in range(kn(s,m)))
@table(4,mx(0),nm(0))
def DK(s:Nat,a:Nat,m:Nat)->Real:
    return DKf(s,a,m,k0(s,m)) if a<nd(s) else 0
@table(4,mx(0),mx(0))
def EE(s:Nat,a:Nat,b:Nat)->Real:
    return sum(DD(s,a,m)*DK(s,b,m) for m in range(nm(s))) if b<=a and a<nd(s) else 0
def ER(i:Nat,k:Nat,j:Nat,l:Nat)->Real:
    return (EE(cc(i,k),di(i,k),di(j,l)) if di(j,l)<=di(i,k) else EE(cc(j,l),di(j,l),di(i,k))) if cc(i,k)==cc(j,l) else 0
@table(4,mx(1),mx(1))
def UU(s:Nat,a:Nat,b:Nat)->Real:
    return ER(p1(s,a),p1(s,b),p2(s,a),p2(s,b))-ER(p1(s,a),p2(s,b),p2(s,a),p1(s,b)) if a<ns(s) and b<ns(s) else 0
@table(4,mx(1),mx(1))
def WW(s:Nat,a:Nat,b:Nat)->Real:
    return (Wd(s,a,b) if b<=a else Wd(s,b,a))/65536
@table(4,mx(1),mx(1))
def WU(s:Nat,b:Nat,c:Nat)->Real:
    return sum(WW(s,b,e)*UU(s,c,e) for e in range(ns(s)))
@table(4,mx(1),mx(1))
def WUW(s:Nat,a:Nat,b:Nat)->Real:
    return sum(WW(s,a,c)*WU(s,b,c) for c in range(ns(s))) if b<=a else 0
def KW(s:Nat,a:Nat,b:Nat)->Real:
    return 2*WW(s,a,b)-(WUW(s,a,b) if b<=a else WUW(s,b,a))
@table(4,mx(2),mx(2))
def ZG(s:Nat,a:Nat,b:Nat)->Real:
    return sum(zg(s,a,r)*zg(s,b,r) for r in range(nz(s)))
def ZZ(p:Nat,q:Nat,u:Nat,v:Nat)->Real:
    return ZG(cc(p,q),gi(p,q),gi(u,v)) if cc(u,v)==cc(p,q) else 0
@table(M(),M())
def La(i:Nat,k:Nat)->Real:
    return sum(zl(r,i)*zl(r,k) for r in range(M()))
assert all(cl(i)==cl(k) or La(i,k)==0 for i in range(M()) for k in range(M())) #La
assert 0<=mu() and all(0<=zc(i) for i in range(4)) and cl(0)==0 and cl(1)==0 and cl(2)==1 and cl(3)==2 #mu
def Z1(i:Nat,k:Nat)->Real:
    return sum(z0(cc(i,k),r)*zg(cc(i,k),gi(i,k),r) for r in range(nz(cc(i,k))))
def R1(i:Nat,k:Nat)->Real:
    return hh(i,k)-sum(ZZ(p,i,p,k) for p in range(M()))-2*Z1(i,k)-3*La(i,k)+(3*mu()-2*(zc(i) if i<4 else 0) if i==k else 0)
def R2(i:Nat,j:Nat,k:Nat,l:Nat)->Real:
    return ZZ(l,i,j,k)+(La(i,k) if j==l else 0)+(((zc(i) if i<4 and j<4 else 0)-mu()/2 if i==k else 0) if j==l else 0)
def RA(i:Nat,j:Nat,k:Nat,l:Nat)->Real:
    return R2(i,j,k,l)-R2(i,j,l,k)-(R2(j,i,k,l)-R2(j,i,l,k))
assert psd(M(),lambda i,k:R1(i,k)) #R1
assert all(psd(np(s),lambda a,b:(KW(s,a,b) if a<ns(s) and b<ns(s) else 0)+RA(p1(s,a),p2(s,a),p1(s,b),p2(s,b))) for s in range(4)) #R2
low=enuc-4*0.748-6*0.002-6*mu()-sum(z0(s,r)**2 for s in range(4) for r in range(nz(s)))
assert -1.37044<=show(low) #low
def un()->Nat: ...
def um()->Nat: ...
def ua(p:Nat)->Real: ...
def ub(p:Nat,d:Nat)->Real: ...
def uc(i:Nat,p:Nat)->Real: ...
def ud(i:Nat,j:Nat,k:Nat,l:Nat)->Real: ...
def ur(p:Nat)->Nat: ...
def us(i:Nat)->Real: ...
assert all(0<ua(p) and ur(p)<un() and ur(ur(p))==p and ua(ur(p))==ua(p) and ub(ur(p),0)==ub(p,0) and ub(ur(p),1)==-ub(p,1) and ub(ur(p),2)==-ub(p,2) and all(uc(i,ur(p))==us(i)*uc(i,p) for i in range(um())) for p in range(un())) #ua
assert all(ud(j,i,k,l)==-ud(i,j,k,l) and ud(i,k,j,l)==-ud(i,j,k,l) and ud(i,j,l,k)==-ud(i,j,k,l) and ud(i,j,k,l)*(us(i)*us(j)*us(k)*us(l))==-ud(i,j,k,l) for i in range(um()) for j in range(um()) for k in range(um()) for l in range(um())) #ud
@table(un(),un())
def uS(p:Nat,q:Nat)->Real:
    return prod(m0(ua(p)+ua(q),ub(p,d)+ub(q,d)) for d in range(3))
@table(un(),un(),3)
def uP(p:Nat,q:Nat,d:Nat)->Real:
    return (ub(p,d)+ub(q,d))/(2*(ua(p)+ua(q)))
@table(un(),un())
def uH(p:Nat,q:Nat)->Real:
    return 0.50003*sum(uS(p,q)*((ub(p,d)-2*ua(p)*uP(p,q,d))*(ub(q,d)-2*ua(q)*uP(p,q,d))+2*ua(p)*ua(q)/(ua(p)+ua(q))) for d in range(3))-sum(vl(w)*prod(exp(-va(w)*nc(d,m if d==2 else n)**2)*m0(ua(p)+ua(q)+va(w),ub(p,d)+ub(q,d)+2*va(w)*nc(d,m if d==2 else n)) for d in range(3)) for n in range(3) for m in range(2) for w in range(27))
def uk(a:Real,r:Real,t:Real)->Real:
    return t*sqrt(t)*exp(-a*t*r)
def uK(s:Real,r:Real)->Real:
    return sum(vc(w)*uk(va(w),r,1/(1+va(w)*s)) for w in range(27))
def uE(p:Nat,q:Nat,r:Nat,s:Nat)->Real:
    return uS(p,q)*uS(r,s)*uK(1/(ua(p)+ua(q))+1/(ua(r)+ua(s)),sum((uP(p,q,d)-uP(r,s,d))**2 for d in range(3)))
def uN()->Nat: ...
def u1(a:Nat)->Nat: ...
def u2(a:Nat)->Nat: ...
def ui(p:Nat,q:Nat)->Nat: ...
assert all((u1(ui(p,q))==p and u2(ui(p,q))==q) or (u1(ui(p,q))==q and u2(ui(p,q))==p) for p in range(un()) for q in range(un())) #ui
@table(uN(),uN())
def E0(a:Nat,b:Nat)->Real:
    return uE(u1(a),u2(a),u1(b),u2(b)) if b<=a else 0
def E1(a:Nat,b:Nat)->Real:
    return E0(a,b) if b<=a else E0(b,a)
@table(uN(),um(),un())
def E2(a:Nat,l:Nat,r:Nat)->Real:
    return sum(uc(l,s)*E1(a,ui(r,s)) for s in range(un()))
@table(um(),um(),uN())
def E3(j:Nat,l:Nat,a:Nat)->Real:
    return sum(uc(j,r)*E2(a,l,r) for r in range(un()))
@table(um(),um(),um(),un())
def E4(j:Nat,l:Nat,k:Nat,p:Nat)->Real:
    return sum(uc(k,q)*E3(j,l,ui(p,q)) for q in range(un()))
def E5(i:Nat,k:Nat,j:Nat,l:Nat)->Real:
    return sum(uc(i,p)*E4(j,l,k,p) for p in range(un()))
@table(um(),um())
def oS(i:Nat,k:Nat)->Real:
    return sum(uc(i,p)*sum(uc(k,q)*uS(p,q) for q in range(un())) for p in range(un()))
@table(um(),um())
def oH(i:Nat,k:Nat)->Real:
    return sum(uc(i,p)*sum(uc(k,q)*uH(p,q) for q in range(un())) for p in range(un()))
@table(um(),um(),um(),um())
def G1(k:Nat,l:Nat,c:Nat,b:Nat)->Real:
    return sum(oS(b,e)*ud(k,l,c,e) for e in range(um()))
@table(um(),um(),um(),um())
def G2(k:Nat,l:Nat,a:Nat,b:Nat)->Real:
    return sum(oS(a,c)*G1(k,l,c,b) for c in range(um()))
@table(um(),um(),um(),um())
def G3(i:Nat,j:Nat,k:Nat,l:Nat)->Real:
    return sum(ud(i,j,a,b)*G2(k,l,a,b) for a in range(um()) for b in range(um()))
uD=sum(G3(i,j,k,l)*(oS(i,k)*oS(j,l)) for i in range(um()) for j in range(um()) for k in range(um()) for l in range(um()))
uA=sum(G3(i,j,k,l)*(oH(i,k)*oS(j,l)) for i in range(um()) for j in range(um()) for k in range(um()) for l in range(um()))
uB=sum(G3(i,j,k,l)*E5(i,k,j,l) for i in range(um()) for j in range(um()) for k in range(um()) for l in range(um()))
upp=(4*uA+6*uB)/uD+enuc
assert 0<uD and show(upp)<-1.334519 #upp
```

The certificate's arrays, by value or by size: va: 27; vc: 27; vl: 27; ka: 17; kc: 17; NN = 18; ab = 0.18; sa = [0.0, 0.01, 0.035, 0.1, 0.25, 0.5, 0.9, 1.6, 3.0]; sc = [0.061514, 0.099806, 0.103896, 0.246638, 0.0, 0.715931, 1.530627, 0.0, 0.0]; ed: 155; ng = [4160000, 1100000, 410000, 155]; M = 106; nP = 256; pa: 256; pb: 256; dg: 256; pe: 256 × 23 × 3; nf = [88, 112, 88]; nt: 3 × 112; fp0: 3 × 112 × 2; nxy = 537; ux: 537; uy: 537; cl: 106; Fs: 18 × 18 × 18; Fj: 18 × 18 × 18; hh: 106 × 106; Ms = 100; aw = 0.35; mi: 33 × 33 × 33; di: 106 × 106; px: 106 × 106; gi: 106 × 106; zl: 106 × 106; zc: 106; mu = 0.6972053930012159; mx = [1402, 1302, 699]; bq: 4 × 1025; bz: 4 × 1025; nb = [1025, 875, 902, 773]; nF = [436, 391, 391, 346]; CX: 4 × 436 × 1025; CY: 4 × 436 × 436; Fw: 4 × 436; ln: 106; ob: 106 × 1025; P1: 106 × 1025; P2: 106 × 1025; oe: 106 × 1025 × 3; nm = [1785, 1632, 1632, 1496]; mo: 4 × 1785 × 3; k0: 4 × 1785; kn: 4 × 1785; nd = [1402, 1248, 1248, 1152]; d1: 4 × 1402; d2: 4 × 1402; np = [1464, 1392, 1413, 1296]; ns = [1302, 1248, 1248, 1152]; p1: 4 × 1464; p2: 4 × 1464; Wd: 4 × 1464 × 1464; nz = [243, 207, 236, 201]; z0: 4 × 243; zg: 4 × 699 × 243; un = 90; um = 34; ua: 90; ub: 90 × 3; uc: 34 × 90; ud: 34 × 34 × 34 × 34; ur: 90; us: 34; uN = 4095; u1: 4095; u2: 4095; ui: 90 × 90.

The calls to `show` printed:

```text
[-1.370431797304440590479560 +/- 3.22e-25]
[-1.334519539854947996453372 +/- 1.62e-26]
```

## Proof

Comments that start with `-->` or `/->` are Lean's own output: what is new in the first goal and its hypotheses before the next tactic, apart from very long entries. In them, … is a subterm that hasn't changed since that goal or hypothesis was last shown.

```lean
namespace Z
lemma F_v [h : Fact Facts] :   (∀ «w» : ℕ, «w» < (27 : ℕ) → (((0 : ℝ) ≤ (Numerics.«va» «w»)) ∧ (((0 : ℝ) ≤ (Numerics.«vc» «w»)) ∧ (((0 : ℝ) ≤ (Numerics.«vl» «w»)) ∧ (((Numerics.«vl» «w») = (0 : ℝ)) ∨ ((0.003 : ℝ) ≤ (Numerics.«va» «w»))))))) := h.out.1
lemma F_k [h : Fact Facts] :   (∀ «w» : ℕ, «w» < (17 : ℕ) → (((0 : ℝ) ≤ (Numerics.«ka» «w»)) ∧ (((Numerics.«ka» «w») = (0 : ℝ)) ∨ ((Numerics.«kc» «w») ≤ (0 : ℝ))))) := h.out.2.1
lemma F_s [h : Fact Facts] :   (∀ «w» : ℕ, «w» < (7 : ℕ) → (((0 : ℝ) ≤ (Numerics.«sa» «w»)) ∧ ((0 : ℝ) ≤ (Numerics.«sc» «w»)))) := h.out.2.2.1
lemma F_b0 [h : Fact Facts] :   (((0 : ℝ) < Numerics.«b0») ∧ ((0 : ℝ) < Numerics.«bB»)) := h.out.2.2.2.1

-- Left out here: 29 repetitive declarations (F_grid, F_loc, F_kg, …, F_R2).
lemma F_low [h : Fact Facts] :   ((-(1.37044 : ℝ)) ≤ (Numerics.«low»)) := h.out.2.2.2.2.2.2.2.2.2.2.2.2.2.2.2.2.2.2.2.2.2.2.2.2.2.2.2.2.2.2.2.2.2.1
lemma F_ua [h : Fact Facts] :   (∀ «p» : ℕ, «p» < (Numerics.«un») → (((0 : ℝ) < (Numerics.«ua» «p»)) ∧ (((Numerics.«ur» «p») < (Numerics.«un»)) ∧ (((Numerics.«ur» (Numerics.«ur» «p»)) = «p») ∧ (((Numerics.«ua» (Numerics.«ur» «p»)) = (Numerics.«ua» «p»)) ∧ (((Numerics.«ub» (Numerics.«ur» «p») (0 : ℕ)) = (Numerics.«ub» «p» (0 : ℕ))) ∧ (((Numerics.«ub» (Numerics.«ur» «p») (1 : ℕ)) = (-(Numerics.«ub» «p» (1 : ℕ)))) ∧ (((Numerics.«ub» (Numerics.«ur» «p») (2 : ℕ)) = (-(Numerics.«ub» «p» (2 : ℕ)))) ∧ (∀ «i» : ℕ, «i» < (Numerics.«um») → ((Numerics.«uc» «i» (Numerics.«ur» «p»)) = ((Numerics.«us» «i») * (Numerics.«uc» «i» «p»)))))))))))) := h.out.2.2.2.2.2.2.2.2.2.2.2.2.2.2.2.2.2.2.2.2.2.2.2.2.2.2.2.2.2.2.2.2.2.2.1
lemma F_ud [h : Fact Facts] :   (∀ «i» : ℕ, «i» < (Numerics.«um») → (∀ «j» : ℕ, «j» < (Numerics.«um») → (∀ «k» : ℕ, «k» < (Numerics.«um») → (∀ «l» : ℕ, «l» < (Numerics.«um») → (((Numerics.«ud» «j» «i» «k» «l») = (-(Numerics.«ud» «i» «j» «k» «l»))) ∧ (((Numerics.«ud» «i» «k» «j» «l») = (-(Numerics.«ud» «i» «j» «k» «l»))) ∧ (((Numerics.«ud» «i» «j» «l» «k») = (-(Numerics.«ud» «i» «j» «k» «l»))) ∧ (((Numerics.«ud» «i» «j» «k» «l») * ((((Numerics.«us» «i») * (Numerics.«us» «j»)) * (Numerics.«us» «k»)) * (Numerics.«us» «l»))) = (-(Numerics.«ud» «i» «j» «k» «l»)))))))))) := h.out.2.2.2.2.2.2.2.2.2.2.2.2.2.2.2.2.2.2.2.2.2.2.2.2.2.2.2.2.2.2.2.2.2.2.2.1
lemma F_ui [h : Fact Facts] :   (∀ «p» : ℕ, «p» < (Numerics.«un») → (∀ «q» : ℕ, «q» < (Numerics.«un») → ((((Numerics.«u1» (Numerics.«ui» «p» «q»)) = «p») ∧ ((Numerics.«u2» (Numerics.«ui» «p» «q»)) = «q»)) ∨ (((Numerics.«u1» (Numerics.«ui» «p» «q»)) = «q») ∧ ((Numerics.«u2» (Numerics.«ui» «p» «q»)) = «p»))))) := h.out.2.2.2.2.2.2.2.2.2.2.2.2.2.2.2.2.2.2.2.2.2.2.2.2.2.2.2.2.2.2.2.2.2.2.2.2.1
lemma F_upp [h : Fact Facts] :   (((0 : ℝ) < Numerics.«uD») ∧ ((Numerics.«upp») < (-(1.334519 : ℝ)))) := h.out.2.2.2.2.2.2.2.2.2.2.2.2.2.2.2.2.2.2.2.2.2.2.2.2.2.2.2.2.2.2.2.2.2.2.2.2.2.1
end Z
noncomputable section
namespace Z
open MeasureTheory Finset Numerics
open Real hiding sqrt
set_option maxHeartbeats 400000
set_option autoImplicit false
abbrev X := Fin 3 → ℝ
def rr (c x:X):ℝ := ∑ i,(x i-c i)^2
lemma rr0 (c x):0≤rr c x := by unfold rr; positivity
@[fun_prop] lemma rrc {α} [TopologicalSpace α] {f g:α→X} (hf:Continuous f) (hg:Continuous g):Continuous fun x=>rr (f x) (g x) := by unfold rr; fun_prop
def pd (i:Fin 3) (f:X→ℝ) (x:X) := fderiv ℝ f x (Pi.single i 1)
def Hd (i:Fin 3) (f g:X→ℝ) := ∀x,∃L:X→L[ℝ]ℝ,HasFDerivAt f L x ∧ L (Pi.single i 1)=g x
section
variable {i:Fin 3} {f g f' g':X→ℝ}
lemma Hd.eq (h:Hd i f g):pd i f=g := by funext x; obtain ⟨L,a,b⟩:=h x; /-> x : X;  L : X →L[ℝ] ℝ;  a : HasFDerivAt f L x;  b : L (Pi.single i 1) = g x  ⊢ pd i f x = g x -/ rw [pd,a.fderiv,b]
lemma Hd.to (h:Hd i f g) (e:∀x,g x=g' x):Hd i f g' := funext e ▸ h
lemma Hd.const (c:ℝ):Hd i (fun _=>c) fun _=>0 := fun x=>⟨_,hasFDerivAt_const c x,rfl⟩
lemma Hd.co (j):Hd i (fun x=>x j) fun _=>if j=i then 1 else 0 := fun x=>⟨_,hasFDerivAt_apply j x,by simp [Pi.single_apply]⟩
lemma Hd.add (h:Hd i f f') (k:Hd i g g'):Hd i (fun x=>f x+g x) fun x=>f' x+g' x := fun x=>by
  obtain ⟨L,a,b⟩:=h x; obtain ⟨K,c,d⟩:=k x; exact ⟨_,a.add c,by simp [b,d]⟩
lemma Hd.mul (h:Hd i f f') (k:Hd i g g'):Hd i (fun x=>f x*g x) fun x=>f' x*g x+f x*g' x := fun x=>by
  --> ⊢ ∃ L, HasFDerivAt (fun x => f x * g x) L x ∧ L (Pi.single i 1) = (fun x => f' x * g x + f x * g' x) x
  obtain ⟨L,a,b⟩:=h x; obtain ⟨K,c,d⟩:=k x; exact ⟨_,a.mul c,by simp [b,d];/-> L : X →L[ℝ] ℝ;  a : HasFDerivAt f L x;  b : L (Pi.single i 1) = f' x;  K : X →L[ℝ] ℝ;  c : HasFDerivAt g K x;  d : K (Pi.single i 1) = g' x  ⊢ f x * g' x + g x * f' x = f' x * g x + f x * g' x -/ ring⟩
lemma Hd.comp (h:Hd i f f') {p:ℝ→ℝ} (k:∀x,HasDerivAt p (g x) (f x)):Hd i (fun x=>p (f x)) fun x=>g x*f' x := fun x=>by
  obtain ⟨L,a,b⟩:=h x; exact ⟨_,(k x).comp_hasFDerivAt x a,by simp [b]⟩
lemma Hd.r (c):Hd i (rr c) fun x=>2*(x i-c i) := by
  have h (j):=(Hd.co (i:=i) j).comp fun x=>((hasDerivAt_id' (x j)).sub_const (c j)).fun_pow 2
  --> h : ∀ (j : Fin 3), Hd i (fun x => (x j - c j) ^ 2) fun x => ↑2 * (x j - c j) ^ (2 - 1) * 1 * if j = i then 1 else 0
  unfold rr; simp only [Fin.sum_univ_three]
  --> ⊢ Hd i (fun x => (x 0 - c 0) ^ 2 + (x 1 - c 1) ^ 2 + (x 2 - c 2) ^ 2) fun x => 2 * (x i - c i)
  exact (((h 0).add (h 1)).add (h 2)).to fun x=>by fin_cases i <;> simp
def iq (e t:ℝ) := (√(t+e))⁻¹
lemma iqd {e t:ℝ} (h:0<t+e):HasDerivAt (iq e) (-(1/2)*iq e t^3) t := by
  have:=Real.sqrt_pos.2 h
  --> this : 0 < √(t + e)
  refine ((((hasDerivAt_id' t).add_const e).sqrt h.ne').inv this.ne').congr_deriv ?_
  --> ⊢ -(1 / (2 * √(t + e))) / √(t + e) ^ 2 = -(1 / 2) * iq e t ^ 3
  unfold iq; /-> ⊢ -(1 / (2 * √(t + e))) / √(t + e) ^ 2 = -(1 / 2) * (√(t + e))⁻¹ ^ 3 -/ field_simp
lemma exd (a t:ℝ):HasDerivAt (fun t=>exp (a*t)) (a*exp (a*t)) t := ((hasDerivAt_id' t).const_mul a).exp.congr_deriv (by ring)
inductive T:(X→ℝ)→Prop
| const (c:ℝ):T fun _=>c
| co (i:Fin 3):T fun x=>x i
| add {f g:X→ℝ}:T f→T g→T fun x=>f x+g x
| mul {f g:X→ℝ}:T f→T g→T fun x=>f x*g x
| ga (a c:ℝ) (i:Fin 3):0≤a→T fun x=>exp (-a*(x i-c)^2)
| q (c e):0<e→T fun x=>iq e (rr c x)
| cp {f:X→ℝ}:ContDiff ℝ (⊤:ℕ∞) f→HasCompactSupport f→T f
lemma T.to (h:T f) (e:∀x,f x=g x):T g := funext e ▸ h
lemma T.neg (h:T f):T fun x=> -f x := ((T.const (-1)).mul h).to (by simp)
lemma T.sub (h:T f) (k:T g):T fun x=>f x-g x := h.add k.neg
lemma T.pow (h:T f) (n:ℕ):T fun x=>f x^n := by
  induction n with
  --> ⊢ T fun x => f x ^ 0
  | zero => simpa using T.const 1
  --> k : T fun x => f x ^ n  ⊢ T fun x => f x ^ (n + 1)
  | succ n k => exact k.mul h
lemma T.sum {ι} {s:Finset ι} {f:ι→X→ℝ} (h:∀i∈s,T (f i)):T fun x=>∑i∈s,f i x :=
  (sum_induction f T (fun _ _=>T.add) (T.const 0) h).to (by simp)
lemma T.prod {ι} {s:Finset ι} {f:ι→X→ℝ} (h:∀i∈s,T (f i)):T fun x=>∏i∈s,f i x :=
  (prod_induction f T (fun _ _=>T.mul) (T.const 1) h).to (by simp)
lemma T.gr {a:ℝ} (h:0≤a) (c):T fun x=>exp (-a*rr c x) :=
  (T.prod (s:=univ) fun i _=>T.ga a (c i) i h).to fun x=>by rw [rr,mul_sum,exp_sum]
lemma T.ex (h:T f) (i):∃g,Hd i f g∧T g := by
  induction h with
  --> c : ℝ  ⊢ ∃ g, Hd i (fun x => c) g ∧ T g
  | const c => exact ⟨_,.const c,.const _⟩
  --> j : Fin 3  ⊢ ∃ g, Hd i (fun x => x j) g ∧ T g
  | co j => exact ⟨_,.co j,.const _⟩
  --> h : T f✝;  k : T g✝;  a : ∃ g, Hd i f✝ g ∧ T g;  b : ∃ g, Hd i g✝ g ∧ T g
  --> ⊢ ∃ g, Hd i (fun x => f✝ x + g✝ x) g ∧ T g
  | add h k a b => obtain ⟨_,a,c⟩:=a; obtain ⟨_,b,d⟩:=b; /-> a : Hd i f✝ w✝¹;  c : T w✝¹;  b : Hd i g✝ w✝;  d : T w✝ -/ exact ⟨_,a.add b,c.add d⟩
  --> h : T f✝;  k : T g✝;  a : ∃ g, Hd i f✝ g ∧ T g;  b : ∃ g, Hd i g✝ g ∧ T g
  --> ⊢ ∃ g, Hd i (fun x => f✝ x * g✝ x) g ∧ T g
  | mul h k a b => obtain ⟨_,a,c⟩:=a; obtain ⟨_,b,d⟩:=b; exact ⟨_,a.mul b,(c.mul k).add (h.mul d)⟩
  --> a c : ℝ;  j : Fin 3;  h : 0 ≤ a  ⊢ ∃ g, Hd i (fun x => rexp (-a * (x j - c) ^ 2)) g ∧ T g
  | ga a c j h => exact ⟨_,(Hd.co j).comp fun x=>((((hasDerivAt_id' (x j)).sub_const c).fun_pow 2).const_mul (-a)).exp,
      ((T.ga a c j h).mul (.mul (.const _) (.mul (.mul (.const _) (((T.co j).sub (.const _)).pow _)) (.const _)))).mul (.const _)⟩
  --> c : X;  e : ℝ;  h : 0 < e  ⊢ ∃ g, Hd i (fun x => iq e (rr c x)) g ∧ T g
  | q c e h => exact ⟨_,(Hd.r c).comp fun x=>iqd (by linarith [rr0 c x]),((T.const _).mul ((T.q c e h).pow 3)).mul (.mul (.const _) ((T.co i).sub (.const _)))⟩
  --> a : ContDiff ℝ (↑⊤) f;  b : HasCompactSupport f
  | @cp f a b => exact ⟨pd i f,fun x=>⟨_,(a.differentiable (by simp) x).hasFDerivAt,rfl⟩,.cp ((a.fderiv_right (by simp)).clm_apply contDiff_const) (b.fderiv_apply ℝ _)⟩
lemma T.hd (h:T f) (i):Hd i f (pd i f) := by obtain ⟨g,a,b⟩:=h.ex i; /-> g : X → ℝ;  a : Hd i f g;  b : T g -/ rwa [a.eq]
lemma T.d (h:T f) (i):T (pd i f) := by obtain ⟨g,a,b⟩:=h.ex i; rwa [a.eq]
lemma T.c (h:T f):Continuous f := continuous_iff_continuousAt.2 fun x=>(h.hd 0 x).choose_spec.1.continuousAt
lemma sqrr (x:X) (i):x i^2≤rr 0 x := by simpa [rr] using single_le_sum (fun i _=>sq_nonneg (x i)) (mem_univ i)
lemma T.bd (h:T f):∀a>0,∃C,∀x,|f x|≤C*exp (a*rr 0 x) := by
  have B (f:X→ℝ) (C) (h:∀x,|f x|≤C):∀a>0,∃C,∀x,|f x|≤C*exp (a*rr 0 x) := fun a ha=>
    ⟨C,fun x=>(h x).trans (le_mul_of_one_le_right ((abs_nonneg _).trans (h x)) (one_le_exp (mul_nonneg ha.le (rr0 _ _))))⟩
  induction h with
  --> c : ℝ  ⊢ ∀ a > 0, ∃ C, ∀ (x : X), |(fun x => c) x| ≤ C * rexp (a * rr 0 x)
  | const c => exact B _ _ fun _=>le_rfl
  | co j =>
    --> j : Fin 3  ⊢ ∀ a > 0, ∃ C, ∀ (x : X), |(fun x => x j) x| ≤ C * rexp (a * rr 0 x)
    refine fun a ha=>⟨1+1/a,fun x=>?_⟩
    --> a : ℝ;  ha : a > 0;  x : X  ⊢ |(fun x => x j) x| ≤ (1 + 1 / a) * rexp (a * rr 0 x)
    have h:=rr0 0 x
    --> h : 0 ≤ rr 0 x
    grw [←add_one_le_exp]
    --> ⊢ |(fun x => x j) x| ≤ (1 + 1 / a) * (a * rr 0 x + 1)
    have:(1+1/a)*(a*rr 0 x+1)=rr 0 x+1+(a*rr 0 x+1/a) := by field_simp;/-> ⊢ (a + 1) * (a * rr 0 x + 1) = a * (rr 0 x + 1) + (a ^ 2 * rr 0 x + 1) -/ ring
    have k:0≤a*rr 0 x+1/a := by positivity
    nlinarith [sqrr x j,sq_abs (x j),sq_nonneg (|x j|-1)]
  | add _ _ h k =>
    --> a✝¹ : T f✝;  a✝ : T g✝;  h : ∀ a > 0, ∃ C, ∀ (x : X), |f✝ x| ≤ C * rexp (a * rr 0 x)
    --> k : ∀ a > 0, ∃ C, ∀ (x : X), |g✝ x| ≤ C * rexp (a * rr 0 x)
    --> ⊢ ∀ a > 0, ∃ C, ∀ (x : X), |(fun x => f✝ x + g✝ x) x| ≤ C * rexp (a * rr 0 x)
    intro a ha; obtain ⟨C,h⟩:=h a ha; obtain ⟨E,k⟩:=k a ha
    --> a : ℝ;  ha : a > 0;  C : ℝ;  h : ∀ (x : X), |f✝ x| ≤ C * rexp (a * rr 0 x);  E : ℝ
    --> k : ∀ (x : X), |g✝ x| ≤ E * rexp (a * rr 0 x)
    exact ⟨C+E,fun x=>by grw [abs_add_le,h,k,add_mul]⟩
  | mul _ _ h k =>
    --> a✝¹ : T f✝;  a✝ : T g✝;  h : ∀ a > 0, ∃ C, ∀ (x : X), |f✝ x| ≤ C * rexp (a * rr 0 x)
    --> k : ∀ a > 0, ∃ C, ∀ (x : X), |g✝ x| ≤ C * rexp (a * rr 0 x)
    --> ⊢ ∀ a > 0, ∃ C, ∀ (x : X), |(fun x => f✝ x * g✝ x) x| ≤ C * rexp (a * rr 0 x)
    intro a ha; obtain ⟨C,h⟩:=h _ (half_pos ha); obtain ⟨E,k⟩:=k _ (half_pos ha)
    --> a : ℝ;  ha : a > 0;  C : ℝ;  h : ∀ (x : X), |f✝ x| ≤ C * rexp (a / 2 * rr 0 x);  E : ℝ
    --> k : ∀ (x : X), |g✝ x| ≤ E * rexp (a / 2 * rr 0 x)
    refine ⟨C*E,fun x=>?_⟩
    --> x : X  ⊢ |(fun x => f✝ x * g✝ x) x| ≤ C * E * rexp (a * rr 0 x)
    rw [abs_mul]; refine (mul_le_mul (h x) (k x) (abs_nonneg _) ((abs_nonneg _).trans (h x))).trans_eq ?_
    --> ⊢ C * rexp (a / 2 * rr 0 x) * (E * rexp (a / 2 * rr 0 x)) = C * E * rexp (a * rr 0 x)
    rw [mul_mul_mul_comm,←exp_add]; /-> ⊢ C * E * rexp (a / 2 * rr 0 x + a / 2 * rr 0 x) = C * E * rexp (a * rr 0 x) -/ ring_nf
  --> a c : ℝ;  j : Fin 3;  h : 0 ≤ a
  --> ⊢ ∀ a_1 > 0, ∃ C, ∀ (x : X), |(fun x => rexp (-a * (x j - c) ^ 2)) x| ≤ C * rexp (a_1 * rr 0 x)
  | ga a c j h => exact B _ 1 fun x=>by simp; /-> x : X  ⊢ 0 ≤ a * (x j - c) ^ 2 -/ positivity
  --> c : X;  e : ℝ;  h : 0 < e
  --> ⊢ ∀ a > 0, ∃ C, ∀ (x : X), |(fun x => iq e (rr c x)) x| ≤ C * rexp (a * rr 0 x)
  | q c e h => exact B _ (√e)⁻¹ fun x=>by rw [iq,abs_of_nonneg (by positivity)]; gcongr; /-> x : X  ⊢ e ≤ rr c x + e -/ linarith [rr0 c x]
  --> a : ContDiff ℝ (↑⊤) f✝;  b : HasCompactSupport f✝
  --> ⊢ ∀ a > 0, ∃ C, ∀ (x : X), |f✝ x| ≤ C * rexp (a * rr 0 x)
  | cp a b => obtain ⟨C,h⟩:=b.exists_bound_of_continuous a.continuous; /-> C : ℝ;  h : ∀ (x : X), ‖f✝ x‖ ≤ C -/ exact B _ C h
def D (f:X→ℝ) := ∀ᶠ a in nhdsWithin (0:ℝ) (Set.Ioi 0),T fun x=>f x*exp (a*rr 0 x)
lemma D.to (h:D f) (e:∀x,f x=g x):D g := funext e ▸ h
lemma D.t (h:D f):T f := by
  obtain ⟨a,h,k⟩:=(Filter.Eventually.and h self_mem_nhdsWithin).exists
  --> a : ℝ;  h : T fun x => f x * rexp (a * rr 0 x);  k : 0 < a
  exact (h.mul (T.gr (le_of_lt k) 0)).to fun x=>by simp [mul_assoc,←exp_add]
lemma gint {a:ℝ} (h:0<a):Integrable fun x=>exp (-a*rr 0 x) := by
  simp only [rr,mul_sum,exp_sum,Pi.zero_apply,sub_zero]
  --> ⊢ Integrable (fun x => ∏ x_1, rexp (-a * x x_1 ^ 2)) volume
  exact Integrable.fintype_prod fun _=>integrable_exp_neg_mul_sq h
lemma D.int (h:D f):Integrable f := by
  obtain ⟨a,b,k⟩:=(Filter.Eventually.and h self_mem_nhdsWithin).exists
  --> a : ℝ;  b : T fun x => f x * rexp (a * rr 0 x);  k : 0 < a
  obtain ⟨C,c⟩:=b.bd _ (half_pos k)
  --> C : ℝ;  c : ∀ (x : X), |f x * rexp (a * rr 0 x)| ≤ C * rexp (a / 2 * rr 0 x)
  refine ((gint (half_pos k)).const_mul C).mono' h.t.c.aestronglyMeasurable (.of_forall fun x=>?_)
  --> x : X  ⊢ ‖f x‖ ≤ C * rexp (-(a / 2) * rr 0 x)
  have:=c x; rw [abs_mul,abs_exp,←le_div_iff₀ (exp_pos _),mul_div_assoc,←exp_sub] at this
  --> this : |f x| ≤ C * rexp (a / 2 * rr 0 x - a * rr 0 x)
  exact this.trans_eq (by ring_nf)
lemma D.add (h:D f) (k:D g):D fun x=>f x+g x := (Filter.Eventually.and h k).mono fun _ h=>(h.1.add h.2).to fun _=>by ring
lemma D.mul (h:D f) (k:T g):D fun x=>f x*g x := Filter.Eventually.mono h fun _ h=>(h.mul k).to fun _=>by ring
lemma D.lm (h:D f) (k:T g):D fun x=>g x*f x := (h.mul k).to fun _=>by ring
lemma D.neg (h:D f):D fun x=> -f x := (h.mul (.const (-1))).to (by simp)
lemma D.sub (h:D f) (k:D g):D fun x=>f x-g x := h.add k.neg
lemma D.sq (h:D f):D fun x=>f x^2 := (h.mul h.t).to fun _=>by ring
lemma D.z:D fun _=>0 := Filter.Eventually.of_forall fun _=>by simpa using T.const 0
lemma D.sum {ι} {s:Finset ι} {f:ι→X→ℝ} (h:∀i∈s,D (f i)):D fun x=>∑i∈s,f i x :=
  (sum_induction f D (fun _ _=>D.add) D.z h).to (by simp)
lemma D.d (h:D f) (i):D (pd i f) := Filter.Eventually.mono h fun a k=>by
  --> ⊢ T fun x => pd i f x * rexp (a * rr 0 x)
  have:=k.d i
  --> this : T (pd i fun x => f x * rexp (a * rr 0 x))
  rw [((h.t.hd i).mul ((Hd.r 0).comp fun x=>exd a _)).eq] at this
  --> this : T fun x => pd i f x * rexp (a * rr 0 x) + f x * (a * rexp (a * rr 0 x) * (2 * (x i - 0 i)))
  exact (this.sub (k.mul ((T.const (2*a)).mul (.co i)))).to fun x=>by simp;/-> x : X  ⊢ pd i f x * rexp (a * rr 0 x) + f x * (a * rexp (a * rr 0 x) * (2 * x i)) - f x * rexp (a * rr 0 x) * (2 * a * x i) = pd i f x * rexp (a * rr 0 x) -/ ring
lemma D.cp (a:ContDiff ℝ (⊤:ℕ∞) f) (b:HasCompactSupport f):D f := Filter.Eventually.of_forall fun _=>.cp (by unfold rr;fun_prop) b.mul_right
syntax "dd":tactic
macro_rules | `(tactic|dd)=>`(tactic|with_reducible first
  | assumption | exact T.const _ | exact T.co _
  | (apply_assumption -exfalso -symm <;> assumption)
  | ((first|apply D.int|apply D.add|apply D.sub|apply D.neg|apply D.sq|apply D.d|(apply D.sum;intro _ _)|apply T.add|apply T.sub|apply T.mul|apply T.neg|apply T.pow|apply T.d|(apply T.sum;intro _ _)|apply D.t) <;> dd)
  | (apply D.lm <;> dd) | (apply D.mul <;> dd))
lemma D.ib (h:D f) (i):∫x,pd i f x=0 := by
  have:=integral_mul_fderiv_eq_neg_fderiv_mul_of_integrable (μ:=volume) (f:=fun _=>(1:ℝ)) (g:=f) (v:=Pi.single i 1) (by simp) (by simp only [one_mul];exact (h.d i).int) (by simpa using h.int) (by simp) fun x _=>(h.t.hd i x).choose_spec.1.differentiableAt
  --> this : ∫ (x : X), 1 * (fderiv ℝ f x) (Pi.single i 1) = -∫ (x : X), (fderiv ℝ (fun x => 1) x) (Pi.single i 1) * f x
  simpa [pd] using this
lemma dive {F:Fin 3→X→ℝ} (h:∀i,D (F i)) (a:D f) (e:∀x,g x=f x+∑i,pd i (F i) x):∫x,g x=∫x,f x := by
  simp only [e]; rw [integral_add (by dd) (by dd),integral_finset_sum _ fun _ _=>by dd]; /-> ⊢ (∫ (a : X), f a) + ∑ i, ∫ (a : X), pd i (F i) a = ∫ (x : X), f x -/ simp [(h _).ib]
def ip (f g:X→ℝ) := ∫x,f x*g x
lemma ipc (f g):ip f g=ip g f := by simp [ip,mul_comm]
lemma ip0 (f):0≤ ip f f := integral_nonneg fun _=>mul_self_nonneg _
lemma D.l2 (h:D f):MemLp f 2 := (memLp_two_iff_integrable_sq h.t.c.aestronglyMeasurable).2 h.sq.int
end
abbrev PX:Polynomial ℝ := Polynomial.X
open Polynomial (C derivative)
def pg (P:Polynomial ℝ) (a b t:ℝ) := P.eval t*exp (-a*t^2+b*t)
def dP (a b:ℝ) (P:Polynomial ℝ) := derivative P+C b*P-C (2*a)*(PX*P)
lemma pgd (P a b t):HasDerivAt (pg P a b) (pg (dP a b P) a b t) t :=
  ((P.hasDerivAt t).mul (((hasDerivAt_pow 2 t).const_mul (-a)).add ((hasDerivAt_id' t).const_mul b)).exp).congr_deriv (by simp [pg,dP];/-> ⊢ Polynomial.eval t (derivative P) * rexp (-(a * t ^ 2) + b * t) + Polynomial.eval t P * (rexp (-(a * t ^ 2) + b * t) * (-(a * (2 * t)) + b)) = (Polynomial.eval t (derivative P) + b * Polynomial.eval t P - 2 * a * (t * Polynomial.eval t P)) * rexp (-(a * t ^ 2) + b * t) -/ ring)
lemma csq {a:ℝ} (h:0<a) (b t:ℝ):exp (-a*t^2+b*t)=exp (-a*(t-b/(2*a))^2)*exp (b^2/(4*a)) := by rw [←exp_add];congr 1;field_simp;/-> ⊢ a * t * (-(a * t) + b) * 2 ^ 2 * 4 = -((a * t * 2 - b) ^ 2 * 4) + b ^ 2 * 2 ^ 2 -/ ring
lemma pgi (P) {a} (h:0<a) (b):Integrable (pg P a b) := by
  have (Q:Polynomial ℝ):Integrable fun t=>Q.eval t*exp (-a*t^2) := by
    simp only [Polynomial.eval_eq_sum_range,sum_mul,mul_assoc]
    --> ⊢ Integrable (fun t => ∑ x ∈ range (Q.natDegree + 1), Q.coeff x * (t ^ x * rexp (-a * t ^ 2))) volume
    refine integrable_finset_sum _ fun n _=>.const_mul ?_ _
    --> n : ℕ;  x✝ : n ∈ range (Q.natDegree + 1)  ⊢ Integrable (fun t => t ^ n * rexp (-a * t ^ 2)) volume
    simpa using integrable_rpow_mul_exp_neg_mul_sq h (s:=n) (by linarith [n.cast_nonneg (α:=ℝ)])
  refine (((this (P.comp (PX+C (b/(2*a))))).comp_sub_right (b/(2*a))).mul_const (exp (b^2/(4*a)))).congr (.of_forall fun t=>?_)
  --> t : ℝ
  --> ⊢ (fun x => Polynomial.eval (x - b / (2 * a)) (P.comp (PX + C (b / (2 * a)))) * rexp (-a * (x - b / (2 * a)) ^ 2) * rexp (b ^ 2 / (4 * a))) t = pg P a b t
  rw [pg,csq h]; /-> ⊢ … = Polynomial.eval t P * (rexp (-a * (t - b / (2 * a)) ^ 2) * rexp (b ^ 2 / (4 * a))) -/ simp [mul_assoc]
lemma pg0 (P) {a} (h:0<a) (b):∫t,pg (dP a b P) a b t=0 := integral_eq_zero_of_hasDerivAt_of_integrable (pgd P a b) (pgi _ h b) (pgi _ h b)
lemma pg1 {a} (h:0<a) (b):∫t,pg 1 a b t=m0 a b := by
  simp only [pg,csq h,Polynomial.eval_one,one_mul]
  --> ⊢ ∫ (t : ℝ), rexp (-a * (t - b / (2 * a)) ^ 2) * rexp (b ^ 2 / (4 * a)) = m0 a b
  rw [integral_mul_const,integral_sub_right_eq_self (fun t=>exp (-a*t^2)),integral_gaussian,m0]
lemma pgm (P Q a b c d t):pg P a b t*pg Q c d t=pg (P*Q) (a+c) (b+d) t := by
  unfold pg; rw [mul_mul_mul_comm,←exp_add,Polynomial.eval_mul];ring_nf
def D1 (f:ℝ→ℝ) := ∀ᶠ a in nhdsWithin (0:ℝ) (Set.Ioi 0),∀i,T fun x=>f (x i)*exp (a*x i^2)
lemma pgD (P) {a} (h:0<a) (b):D1 (pg P a b) := by
  unfold D1; filter_upwards [Ioo_mem_nhdsGT h] with c hc i
  --> c : ℝ;  hc : c ∈ Set.Ioo 0 a;  i : Fin 3  ⊢ T fun x => pg P a b (x i) * rexp (c * x i ^ 2)
  have k:=sub_pos.2 hc.2
  --> k : 0 < a - c
  have:T fun x=>pg P (a-c) b (x i) := by
    simp only [pg,csq k,Polynomial.eval_eq_sum_range]
    --> ⊢ T fun x => (∑ i_1 ∈ range (P.natDegree + 1), P.coeff i_1 * x i ^ i_1) * (rexp (-(a - c) * (x i - b / (2 * (a - c))) ^ 2) * rexp (b ^ 2 / (4 * (a - c))))
    have:=T.ga _ (b/(2*(a-c))) i k.le
    --> this : T fun x => rexp (-(a - c) * (x i - b / (2 * (a - c))) ^ 2)
    dd
  exact this.to fun x=>by simp only [pg,mul_assoc,←exp_add];/-> x : X  ⊢ Polynomial.eval (x i) P * rexp (-(a - c) * x i ^ 2 + b * x i) = Polynomial.eval (x i) P * rexp (-a * x i ^ 2 + b * x i + c * x i ^ 2) -/ ring_nf
lemma D1.sum {ι} {s:Finset ι} {f:ι→ℝ→ℝ} (h:∀i∈s,D1 (f i)):D1 fun x=>∑i∈s,f i x :=
  ((Filter.eventually_all_finset s).2 h).mono fun a h i=>(T.sum fun j k=>h j k i).to fun x=>by rw [sum_mul]
def tp (f:Fin 3→ℝ→ℝ) (x:X) := ∏i,f i (x i)
lemma tpD {f} (h:∀i,D1 (f i)):D (tp f) := (Filter.eventually_all.2 h).mono fun a h=>
  (T.prod (s:=univ) fun i _=>h i i).to fun x=>by simp [tp,rr,mul_sum,exp_sum,prod_mul_distrib]
lemma tpI (f):∫x,tp f x=∏i,∫t,f i t := integral_fintype_prod_eq_prod f
lemma tpd {f g:Fin 3→ℝ→ℝ} (h:∀i t,HasDerivAt (f i) (g i t) t) (i):pd i (tp f)=tp fun j=>if j=i then g j else f j := by
  have k (j):=(Hd.co (i:=i) j).comp fun x=>h j (x j)
  --> k : ∀ (j : Fin 3), Hd i (fun x => f j (x j)) fun x => g j (x j) * if j = i then 1 else 0
  unfold tp; simp only [Fin.prod_univ_three]
  --> ⊢ (pd i fun x => f 0 (x 0) * f 1 (x 1) * f 2 (x 2)) = fun x => (if 0 = i then g 0 else f 0) (x 0) * (if 1 = i then g 1 else f 1) (x 1) * (if 2 = i then g 2 else f 2) (x 2)
  exact ((((k 0).mul (k 1)).mul (k 2)).to fun x=>by fin_cases i <;> simp).eq

end Z
end
noncomputable section
namespace Z
open MeasureTheory Finset Numerics
open Real hiding sqrt
set_option maxHeartbeats 400000
set_option autoImplicit false
open Polynomial (C derivative)
lemma om0:0<om := by norm_num [om]
def HP:ℕ→Polynomial ℝ | 0=>1 | n+1=>C (2*om)*(PX*HP n)-derivative (HP n)
lemma HPd (n):derivative (HP n)=C (2*om)*n*HP (n-1) := by
  induction n with
  --> ⊢ derivative (HP 0) = C (2 * om) * ↑0 * HP (0 - 1)
  | zero => simp [HP]
  | succ n h =>
    --> h : derivative (HP n) = C (2 * om) * ↑n * HP (n - 1)
    --> ⊢ derivative (HP (n + 1)) = C (2 * om) * ↑(n + 1) * HP (n + 1 - 1)
    rcases n with _|n
    --> h : derivative (HP 0) = C (2 * om) * ↑0 * HP (0 - 1)
    --> ⊢ derivative (HP (0 + 1)) = C (2 * om) * ↑(0 + 1) * HP (0 + 1 - 1)
    · simp [HP]
    --> h : derivative (HP (n + 1)) = C (2 * om) * ↑(n + 1) * HP (n + 1 - 1)
    --> ⊢ derivative (HP (n + 1 + 1)) = C (2 * om) * ↑(n + 1 + 1) * HP (n + 1 + 1 - 1)
    rw [HP,h]; simp [h]; simp [HP]; /-> ⊢ C 2 * C om * (C 2 * C om * (PX * HP n) - derivative (HP n) + PX * (C 2 * C om * (↑n + 1) * HP n)) - C 2 * C om * (↑n + 1) * derivative (HP n) = C 2 * C om * (↑n + 1 + 1) * (C 2 * C om * (PX * HP n) - derivative (HP n)) -/ ring
def he (n) := pg (HP n) (om/2) 0
lemma hed (n t):HasDerivAt (he n) (om*t*he n t-he (n+1) t) t := (pgd ..).congr_deriv (by simp [he,pg,dP,HP];/-> ⊢ (Polynomial.eval t (derivative (HP n)) - 2 * (om / 2) * (t * Polynomial.eval t (HP n))) * rexp (-(om / 2 * t ^ 2)) = om * t * (Polynomial.eval t (HP n) * rexp (-(om / 2 * t ^ 2))) - (2 * om * (t * Polynomial.eval t (HP n)) - Polynomial.eval t (derivative (HP n))) * rexp (-(om / 2 * t ^ 2)) -/ ring)
lemma her (n t):he (n+1) t=2*om*t*he n t-2*om*n*he (n-1) t := by simp [he,pg,HP,HPd];/-> ⊢ (2 * om * (t * Polynomial.eval t (HP n)) - 2 * om * ↑n * Polynomial.eval t (HP (n - 1))) * rexp (-(om / 2 * t ^ 2)) = 2 * om * t * (Polynomial.eval t (HP n) * rexp (-(om / 2 * t ^ 2))) - 2 * om * ↑n * (Polynomial.eval t (HP (n - 1)) * rexp (-(om / 2 * t ^ 2))) -/ ring
lemma hei (n m):Integrable fun t=>he n t*he m t := by simp only [he,pgm];/-> ⊢ Integrable (fun t => pg (HP n * HP m) (om / 2 + om / 2) (0 + 0) t) volume -/ exact pgi _ (by simp [om0]) _
lemma hn0 (n):0<hn n := by have:=om0;unfold hn;/-> this : 0 < om  ⊢ 0 < ↑n.factorial * (2 * om) ^ n * √(π / om) -/ positivity
lemma hns (n):hn (n+1)=2*om*(n+1)*hn n := by simp only [hn,Nat.factorial_succ];push_cast;/-> ⊢ (↑n + 1) * ↑n.factorial * (2 * om) ^ (n + 1) * √(π / om) = 2 * om * (↑n + 1) * (↑n.factorial * (2 * om) ^ n * √(π / om)) -/ ring
lemma heo (n m):∫t,he n t*he m t=if n=m then hn n else 0 := by
  have R (n m):∫t,he (n+1) t*he m t=2*om*m*∫t,he n t*he (m-1) t := by
    have a:=(hei n (m-1)).const_mul (2*om*m)
    --> a : Integrable (fun x => 2 * om * ↑m * (he n x * he (m - 1) x)) volume
    rw [←integral_const_mul,eq_comm,←sub_eq_zero,←integral_sub a (hei _ _)]
    --> ⊢ ∫ (a : ℝ), 2 * om * ↑m * (he n a * he (m - 1) a) - he (n + 1) a * he m a = 0
    exact integral_eq_zero_of_hasDerivAt_of_integrable (fun t=>((hed n t).mul (hed m t)).congr_deriv (by rw [her m];ring)) (a.sub (hei _ _)) (hei n m)
  induction n generalizing m with
  | zero =>
    --> ⊢ ∫ (t : ℝ), he 0 t * he m t = if 0 = m then hn 0 else 0
    rcases m with _|m
    --> ⊢ ∫ (t : ℝ), he 0 t * he 0 t = if 0 = 0 then hn 0 else 0
    · simp [he,pgm,HP,pg1 om0,m0,hn]
    --> ⊢ ∫ (t : ℝ), he 0 t * he (m + 1) t = if 0 = m + 1 then hn 0 else 0
    simp [mul_comm (he 0 _),R]
  --> h : ∀ (m : ℕ), ∫ (t : ℝ), he n t * he m t = if n = m then hn n else 0
  --> ⊢ ∫ (t : ℝ), he (n + 1) t * he m t = if n + 1 = m then hn (n + 1) else 0
  | succ n h => rw [R,h]; rcases m with _|m; simp; /-> ⊢ (2 * om * ↑(m + 1) * if n = m + 1 - 1 then hn n else 0) = if n + 1 = m + 1 then hn (n + 1) else 0 -/ by_cases e:n=m <;> simp [e,hns]
abbrev N3 := Fin 3→ℕ
def h3 (n:N3) := tp fun i=>he (n i)
def n3 (n:N3) := ∏i,hn (n i)
lemma n30 (n):0<n3 n := prod_pos fun _ _=>hn0 _
lemma h3D (n):D (h3 n) := tpD fun _=>pgD _ (half_pos om0) _
lemma h3o (n m):ip (h3 n) (h3 m)=if n=m then n3 n else 0 := by
  have:=tpI fun i t=>he (n i) t*he (m i) t
  --> this : ∫ (x : X), tp (fun i t => he (n i) t * he (m i) t) x = ∏ i, ∫ (t : ℝ), he (n i) t * he (m i) t
  simpa [ip,h3,tp,prod_mul_distrib,heo,prod_ite_zero,n3,funext_iff] using this
lemma h3d (n i x):pd i (h3 n) x=om*x i*h3 n x-h3 (n+Pi.single i 1) x := by
  rw [h3,tpd fun i=>hed (n i)]; /-> ⊢ tp (fun j => if j = i then fun t => om * t * he (n j) t - he (n j + 1) t else he (n j)) x = om * x i * tp (fun i => he (n i)) x - h3 (n + Pi.single i 1) x -/ fin_cases i <;> simp [h3,tp,Fin.prod_univ_three] <;> ring
lemma h3r (n i x):x i*h3 n x=(2*om)⁻¹*h3 (n+Pi.single i 1) x+n i*h3 (n-Pi.single i 1) x := by
  fin_cases i <;> simp [h3,tp,Fin.prod_univ_three,her,om] <;> ring
lemma fu {g:X→ℝ} (h:Integrable g) (k:∀L:X→L[ℝ]ℝ,∫x,g x•Complex.exp (L x*Complex.I)=0):g=ᵐ[volume]0 := …  -- left out, as it's proved elsewhere
lemma compl {f:X→ℝ} (h:MemLp f 2) (k:∀n,ip (h3 n) f=0):f=ᵐ[volume]0 := by
  have I {g} (d:D g):Integrable fun x=>g x*f x := d.l2.integrable_mul h
  have e (x):h3 0 x=exp (-(om/2)*rr 0 x) := by simp only [rr,mul_sum,exp_sum]; /-> ⊢ h3 0 x = ∏ x_1, rexp (-(om / 2) * (x x_1 - 0 x_1) ^ 2) -/ simp [h3,tp,he,pg,HP]
  refine (fu (I (h3D 0)) fun L=>?_).mono fun x=>by simp [e]
  --> L : X →L[ℝ] ℝ  ⊢ ∫ (x : X), (h3 0 x * f x) • Complex.exp (↑(L x) * Complex.I) = 0
  obtain ⟨c,l⟩:∃c:X,∀x,L x=∑i,x i*c i := ⟨_,L.toLinearMap.pi_apply_eq_sum_univ⟩
  have t:T fun x=>L x := by simp only [l];/-> ⊢ T fun x => ∑ i, x i * c i -/ dd
  have J (j:ℕ) (n):=I ((h3D n).lm (t.pow j))
  --> J : ∀ (j : ℕ) (n : N3), Integrable (fun x => L x ^ j * h3 n x * f x) volume
  have z (j:ℕ):∀n,∫x,L x^j*h3 n x*f x=0 := by
    induction j with
    --> ⊢ ∀ (n : N3), ∫ (x : X), L x ^ 0 * h3 n x * f x = 0
    | zero => simpa [ip] using k
    | succ j z =>
      --> z : ∀ (n : N3), ∫ (x : X), L x ^ j * h3 n x * f x = 0
      --> ⊢ ∀ (n : N3), ∫ (x : X), L x ^ (j + 1) * h3 n x * f x = 0
      intro n
      --> n : N3
      have (x:X):L x^(j+1)*h3 n x*f x=∑i,(c i*(2*om)⁻¹*(L x^j*h3 (n+Pi.single i 1) x*f x)+c i*n i*(L x^j*h3 (n-Pi.single i 1) x*f x)) := by
        rw [pow_succ']; generalize L x^j=y; simp only [l,sum_mul]
        --> y : ℝ
        --> ⊢ ∑ i, x i * c i * y * h3 n x * f x = ∑ i, (c i * (2 * om)⁻¹ * (y * h3 (n + Pi.single i 1) x * f x) + c i * ↑(n i) * (y * h3 (n - Pi.single i 1) x * f x))
        exact sum_congr rfl fun i _=>by linear_combination c i*y*f x*h3r n i x
      simp only [this]; rw [integral_finset_sum]
      --> ⊢ ∑ i, ∫ (a : X), c i * (2 * om)⁻¹ * (L a ^ j * h3 (n + Pi.single i 1) a * f a) + c i * ↑(n i) * (L a ^ j * h3 (n - Pi.single i 1) a * f a) = 0
      · refine sum_eq_zero fun i _=>?_
        --> i : Fin 3;  x✝ : i ∈ univ
        rw [integral_add ((J _ _).const_mul _) ((J _ _).const_mul _)]; /-> ⊢ (∫ (a : X), …) + ∫ (a : X), … = 0 -/ simp [integral_const_mul,z]
      --> ⊢ ∀ i ∈ univ, Integrable (fun x => c i * (2 * om)⁻¹ * (L x ^ j * h3 (n + Pi.single i 1) x * f x) + c i * ↑(n i) * (L x ^ j * h3 (n - Pi.single i 1) x * f x)) volume
      exact fun i _=>((J _ _).const_mul _).add ((J _ _).const_mul _)
  have E (s:ℝ):D fun x=>exp (s*L x)*h3 0 x := (tpD fun i=>pgD 1 (half_pos om0) (s*c i)).to fun x=>by
    --> s : ℝ;  x : X  ⊢ tp (fun i => pg 1 (om / 2) (s * c i)) x = rexp (s * L x) * h3 0 x
    simp [tp,pg,e,l,rr,Fin.sum_univ_three,Fin.prod_univ_three,←exp_add];/-> ⊢ -(om / 2 * x 0 ^ 2) + s * c 0 * x 0 + (-(om / 2 * x 1 ^ 2) + s * c 1 * x 1) + (-(om / 2 * x 2 ^ 2) + s * c 2 * x 2) = s * (x 0 * c 0 + x 1 * c 1 + x 2 * c 2) + -(om / 2 * (x 0 ^ 2 + x 1 ^ 2 + x 2 ^ 2)) -/ ring
  have S (x):HasSum (fun j:ℕ=>|h3 0 x*f x| *(|L x|^j/j.factorial)) (|h3 0 x*f x| *exp |L x|) := by
    rw [exp_eq_exp_ℝ]; have u:=NormedSpace.expSeries_div_hasSum_exp (|L x|); /-> u : HasSum (fun n => |L x| ^ n / ↑n.factorial) (NormedSpace.exp |L x|)  ⊢ HasSum (fun j => |h3 0 x * f x| * (|L x| ^ j / ↑j.factorial)) (|h3 0 x * f x| * NormedSpace.exp |L x|) -/ exact u.mul_left (|h3 0 x*f x|)
  have:=hasSum_integral_of_dominated_convergence (μ:=volume) (F:=fun (j:ℕ) x=>(h3 0 x*f x)•((L x*Complex.I)^j/j.factorial)) (f:=fun x=>(h3 0 x*f x)•Complex.exp (L x*Complex.I)) (fun j x=>|h3 0 x*f x| *(|L x|^j/j.factorial))
    (fun j=>(I (h3D 0)).1.fun_smul (Continuous.aestronglyMeasurable (by fun_prop))) (fun j=>.of_forall fun x=>by simp) (.of_forall fun x=>(S x).summable) (by
      --> ⊢ Integrable (fun a => ∑' (n : ℕ), |h3 0 a * f a| * (|L a| ^ n / ↑n.factorial)) volume
      simp only [(S _).tsum_eq]
      --> ⊢ Integrable (fun a => |h3 0 a * f a| * rexp |L a|) volume
      refine ((I (E 1)).abs.add (I (E (-1))).abs).mono' ((I (h3D 0)).abs.1.mul (Continuous.aestronglyMeasurable (by fun_prop))) (.of_forall fun x=>?_)
      --> x : X
      --> ⊢ ‖|h3 0 x * f x| * rexp |L x|‖ ≤ ((fun a => |rexp (1 * L a) * h3 0 a * f a|) + fun a => |rexp (-1 * L a) * h3 0 a * f a|) x
      simp; grw [exp_abs_le]; linarith) (.of_forall fun x=>by rw [Complex.exp_eq_exp_ℂ]; simp only [Complex.real_smul]; /-> x : X  ⊢ HasSum (fun n => ↑(h3 0 x * f x) * ((↑(L x) * Complex.I) ^ n / ↑n.factorial)) (↑(h3 0 x * f x) * NormedSpace.exp (↑(L x) * Complex.I)) -/ exact (NormedSpace.expSeries_div_hasSum_exp ((L x:ℂ)*Complex.I)).mul_left _)
  --> this : HasSum (fun n => ∫ (a : X), (h3 0 a * f a) • ((↑(L a) * Complex.I) ^ n / ↑n.factorial)) (∫ (a : X), (h3 0 a * f a) • Complex.exp (↑(L a) * Complex.I))
  rw [←this.tsum_eq]
  --> ⊢ ∑' (b : ℕ), ∫ (a : X), (h3 0 a * f a) • ((↑(L a) * Complex.I) ^ b / ↑b.factorial) = 0
  have (j:ℕ) (x):(h3 0 x*f x)•((L x*Complex.I)^j/j.factorial)=(L x^j*h3 0 x*f x)•(Complex.I^j/j.factorial) := by simp;/-> ⊢ ↑(h3 0 x) * ↑(f x) * … = ↑(L x) ^ j * ↑(h3 0 x) * ↑(f x) * (Complex.I ^ j / ↑j.factorial) -/ ring
  simp only [this,integral_smul_const,z,zero_smul,tsum_zero]
lemma pars {u} (h:D u):HasSum (fun n=>ip (h3 n) u^2/n3 n) (ip u u) := by
  have a {f} (h:D f) (g:Lp ℝ 2 (volume:Measure X)):inner ℝ (h.l2.toLp f) g=ip f g :=
    integral_congr_ae (h.l2.coeFn_toLp.mono fun x e=>by simp [e,mul_comm])
  have b {f g} (h:D f) (k:D g):inner ℝ (h.l2.toLp f) (k.l2.toLp g)=ip f g :=
    (a h _).trans (integral_congr_ae (k.l2.coeFn_toLp.mono fun x e=>by simp [e]))
  let v (n):=(√(n3 n))⁻¹•(h3D n).l2.toLp _
  have p (n):=(Real.sqrt_pos.2 (n30 n)).ne'
  --> p : ∀ (n : N3), √(n3 n) ≠ 0
  have q (n):=Real.sq_sqrt (n30 n).le
  --> q : ∀ (n : N3), √(n3 n) ^ 2 = n3 n
  have o:Orthonormal ℝ v := orthonormal_iff_ite.2 fun n m=>by
    --> n m : N3  ⊢ inner ℝ (v n) (v m) = if n = m then 1 else 0
    simp only [v,real_inner_smul_left,real_inner_smul_right,b (h3D _) (h3D _),h3o]
    --> ⊢ (√(n3 m))⁻¹ * ((√(n3 n))⁻¹ * if n = m then n3 n else 0) = if n = m then 1 else 0
    split_ifs with e
    --> e : n = m  ⊢ (√(n3 m))⁻¹ * ((√(n3 n))⁻¹ * n3 n) = 1
    · subst e; field_simp [p n]; /-> ⊢ n3 n = √(n3 n) ^ 2 -/ rw [q]
    --> e : ¬n = m  ⊢ (√(n3 m))⁻¹ * ((√(n3 n))⁻¹ * 0) = 0
    simp
  have c:(Submodule.span ℝ (Set.range v))ᗮ=⊥ := (Submodule.eq_bot_iff _).2 fun f k=>
    Lp.eq_zero_iff_ae_eq_zero.2 <| compl (Lp.memLp f) fun n=>by
      --> f : ↥(Lp ℝ 2 volume);  k : f ∈ (Submodule.span ℝ (Set.range v))ᗮ;  n : N3  ⊢ ip (h3 n) ↑↑f = 0
      simpa [v,real_inner_smul_left,a (h3D n),p] using k (v n) (Submodule.subset_span ⟨n,rfl⟩)
  have:=(HilbertBasis.mkOfOrthogonalEqBot o c).hasSum_inner_mul_inner (h.l2.toLp u) (h.l2.toLp u)
  --> this : HasSum (fun i => inner ℝ (MemLp.toLp u ⋯) ((HilbertBasis.mkOfOrthogonalEqBot o c) i) * inner ℝ ((HilbertBasis.mkOfOrthogonalEqBot o c) i) (MemLp.toLp u ⋯)) (inner ℝ (MemLp.toLp u ⋯) (MemLp.toLp u ⋯))
  simp only [HilbertBasis.coe_mkOfOrthogonalEqBot] at this
  --> this : HasSum (fun i => inner ℝ (MemLp.toLp u ⋯) (v i) * inner ℝ (v i) (MemLp.toLp u ⋯)) …
  simp only [v,real_inner_smul_left,real_inner_smul_right,b h h,b h (h3D _),b (h3D _) h] at this
  --> this : HasSum (fun i => (√(n3 i))⁻¹ * ip u (h3 i) * ((√(n3 i))⁻¹ * ip (h3 i) u)) (ip u u)
  refine this.congr_fun fun n=>?_
  --> n : N3  ⊢ ip (h3 n) u ^ 2 / n3 n = (√(n3 n))⁻¹ * ip u (h3 n) * ((√(n3 n))⁻¹ * ip (h3 n) u)
  rw [ipc u]; nth_rw 1 [←q]; /-> ⊢ ip (h3 n) u ^ 2 / √(n3 n) ^ 2 = (√(n3 n))⁻¹ * ip (h3 n) u * ((√(n3 n))⁻¹ * ip (h3 n) u) -/ ring
def ke (u:X→ℝ) (x:X) := ∑i,pd i u x^2
lemma keD {u} (h:D u):D (ke u) := by unfold ke;/-> ⊢ D fun x => ∑ i, pd i u x ^ 2 -/ dd
lemma oscS {u} (h:D u):HasSum (fun n:N3=>(∑i,om*(2*n i+1))*(ip (h3 n) u^2/n3 n)) (∫x,ke u x+om^2*rr 0 x*u x^2) := by
  simp only [ke,rr,mul_sum,sum_mul,←sum_add_distrib,Pi.zero_apply,sub_zero]
  --> ⊢ HasSum (fun n => ∑ i, om * (2 * ↑(n i) + 1) * (ip (h3 n) u ^ 2 / n3 n)) (∫ (x : X), ∑ x_1, (pd x_1 u x ^ 2 + om ^ 2 * x x_1 ^ 2 * u x ^ 2))
  rw [integral_finset_sum _ fun _ _=>by dd]
  --> ⊢ HasSum … (∑ i, ∫ (a : X), pd i u a ^ 2 + om ^ 2 * a i ^ 2 * u a ^ 2)
  refine hasSum_sum fun i _=>?_
  --> i : Fin 3;  x✝ : i ∈ univ  ⊢ HasSum (fun n => …) (∫ (a : X), …)
  have dv {F f g} (h:D F) (a:D f) (e:∀x,g x=f x+pd i F x):∫x,(g:X→ℝ) x=∫x,f x := by
    simp only [e]; /-> ⊢ ∫ (x : X), f x + pd i F x = ∫ (x : X), f x -/ rw [integral_add a.int (h.d i).int,h.ib,add_zero]
  let A (x):=pd i u x+om*x i*u x
  have d:D A := by unfold A;/-> ⊢ D fun x => pd i u x + om * x i * u x -/ dd
  have a (n):ip (h3 n) A=ip (h3 (n+Pi.single i 1)) u := dv ((h3D n).mul h.t) ((h3D _).mul h.t) fun x=>by
    --> n : N3;  x : X  ⊢ h3 n x * A x = h3 (n + Pi.single i 1) x * u x + pd i (fun x => h3 n x * u x) x
    simp only [(((h3D n).t.hd i).mul (h.t.hd i)).eq,h3d,A];/-> ⊢ h3 n x * (pd i u x + om * x i * u x) = h3 (n + Pi.single i 1) x * u x + ((om * x i * h3 n x - h3 (n + Pi.single i 1) x) * u x + h3 n x * pd i u x) -/ ring
  have b:∫x,pd i u x^2+om^2*x i^2*u x^2=ip A A+om*ip u u := by
    unfold ip; rw [←integral_const_mul,←integral_add (by dd) (by dd)]
    --> ⊢ ∫ (x : X), pd i u x ^ 2 + om ^ 2 * x i ^ 2 * u x ^ 2 = ∫ (a : X), A a * A a + om * (u a * u a)
    refine dv (F:=fun x=> -om*x i*(u x*u x)) (by dd) (by dd) fun x=>?_
    --> x : X  ⊢ … = A x * A x + om * (u x * u x) + pd i (fun x => -om * x i * (u x * u x)) x
    rw [(((Hd.const _).mul (.co i)).mul ((h.t.hd i).mul (h.t.hd i))).eq]; simp [A];/-> ⊢ … = (pd i u x + om * x i * u x) * (pd i u x + om * x i * u x) + -(om * x i * (pd i u x * u x + u x * pd i u x)) -/ ring
  have c:HasSum (fun n:N3=>2*om*n i*(ip (h3 n) u^2/n3 n)) (ip A A) := by
    rw [←(add_left_injective (Pi.single i 1:N3)).hasSum_iff]
    --> ⊢ HasSum ((fun n => 2 * om * ↑(n i) * (ip (h3 n) u ^ 2 / n3 n)) ∘ fun x => x + Pi.single i 1) (ip A A)
    · refine (pars d).congr_fun fun n=>?_
      --> n : N3  ⊢ … n = ip (h3 n) A ^ 2 / n3 n
      have:n3 (n+Pi.single i 1)=2*om*(n i+1)*n3 n := by fin_cases i <;> simp [n3,Fin.prod_univ_three,hns] <;> ring
      simp [a,this]; have:=om0; /-> this : 0 < om  ⊢ 2 * om * (↑(n i) + 1) * (ip (h3 (n + Pi.single i 1)) u ^ 2 / (2 * om * (↑(n i) + 1) * n3 n)) = ip (h3 (n + Pi.single i 1)) u ^ 2 / n3 n -/ field_simp
    --> ⊢ ∀ x ∉ Set.range fun x => x + Pi.single i 1, 2 * om * ↑(x i) * (ip (h3 x) u ^ 2 / n3 x) = 0
    intro n k
    --> n : Fin 3 → ℕ;  k : n ∉ Set.range fun x => x + Pi.single i 1
    --> ⊢ 2 * om * ↑(n i) * (ip (h3 n) u ^ 2 / n3 n) = 0
    have:n i=0 := by
      by_contra e; refine k ⟨n-Pi.single i 1,funext fun j=>?_⟩
      --> e : ¬n i = 0;  j : Fin 3  ⊢ (fun x => x + Pi.single i 1) (n - Pi.single i 1) j = n j
      simp [Pi.single_apply]; /-> ⊢ ((n j - if j = i then 1 else 0) + if j = i then 1 else 0) = n j -/ grind
    simp [this]
  rw [b]; /-> ⊢ HasSum (fun n => om * (2 * ↑(n i) + 1) * (ip (h3 n) u ^ 2 / n3 n)) (ip A A + om * ip u u) -/ exact (c.add ((pars h).mul_left om)).congr_fun fun n=>by ring
def LS:Finset N3 := (Fintype.piFinset fun _=>range NN).filter fun n=>n 0+n 1+n 2<NN
lemma mLS (n):n∈LS↔n 0+n 1+n 2<NN := by simp [LS,Fin.forall_fin_succ];/-> ⊢ n 0 + n 1 + n 2 < NN → n 0 < NN ∧ n 1 < NN ∧ n 2 < NN -/ omega
def lw (n:N3) := 2*om*(NN-((n 0+n 1+n 2:ℕ):ℝ))/n3 n
lemma oscI {u} (h:D u):om*(2*NN+3)*ip u u-(∫x,ke u x+om^2*rr 0 x*u x^2)≤∑n∈LS,lw n*ip (h3 n) u^2 := by
  have:HasSum (fun n=> -(lw n*ip (h3 n) u^2)) _ := ((oscS h).sub ((pars h).mul_left (om*(2*NN+3)))).congr_fun fun n=>by simp [lw,Fin.sum_univ_three];/-> n : N3  ⊢ -(2 * om * (↑NN - (↑(n 0) + ↑(n 1) + ↑(n 2))) / n3 n * ip (h3 n) u ^ 2) = (om * (2 * ↑(n 0) + 1) + om * (2 * ↑(n 1) + 1) + om * (2 * ↑(n 2) + 1)) * (ip (h3 n) u ^ 2 / n3 n) - om * (2 * ↑NN + 3) * (ip (h3 n) u ^ 2 / n3 n) -/ ring
  --> this : HasSum (fun n => -(lw n * ip (h3 n) u ^ 2)) ((∫ (x : X), ke u x + om ^ 2 * rr 0 x * u x ^ 2) - om * (2 * ↑NN + 3) * ip u u)
  have:=sum_le_hasSum LS (fun n k=>by
    --> n : N3;  k : n ∉ LS  ⊢ 0 ≤ -(lw n * ip (h3 n) u ^ 2)
    rw [mLS,not_lt] at k
    --> k : NN ≤ n 0 + n 1 + n 2
    exact neg_nonneg.2 (mul_nonpos_of_nonpos_of_nonneg (div_nonpos_of_nonpos_of_nonneg (mul_nonpos_of_nonneg_of_nonpos (by linarith [om0]) (sub_nonpos.2 (Nat.cast_le.2 k))) (n30 n).le) (sq_nonneg _))) this
  --> this : ∑ i ∈ LS, -(lw i * ip (h3 i) u ^ 2) ≤ … - om * (2 * ↑NN + 3) * ip u u
  rw [sum_neg_distrib] at this; /-> this : -∑ x ∈ LS, lw x * ip (h3 x) u ^ 2 ≤ … -/ linarith

end Z
end
noncomputable section
namespace Z
open MeasureTheory Finset Numerics
open Real hiding sqrt
set_option maxHeartbeats 400000
set_option autoImplicit false
variable [Fact Facts]
lemma rrT (c):T (rr c) := by unfold rr;/-> ⊢ T fun x => ∑ i, (x i - c i) ^ 2 -/ dd
lemma radial {u} (h:D u) (c) {p:ℝ→ℝ} {q:X→ℝ} (t:T fun x=>p (rr c x)) (d:∀x,HasDerivAt p (q x) (rr c x)):
    ∃z:X→ℝ,D z∧∫x,z x=0∧∀x,z x=(3*p (rr c x)+2*rr c x*q x)*u x^2+2*p (rr c x)*u x*∑i,(x i-c i)*pd i u x := by
  have k (i):D fun x=>p (rr c x)*(x i+-c i)*(u x*u x) := by dd
  refine ⟨_,D.sum (s:=univ) fun i _=>(k i).d i,?_,fun x=>?_⟩
  --> ⊢ ∫ (x : X), ∑ i, pd i (fun x => p (rr c x) * (x i + -c i) * (u x * u x)) x = 0
  · rw [integral_finset_sum _ fun i _=>((k i).d i).int]; /-> ⊢ ∑ i, ∫ (a : X), pd i (fun x => p (rr c x) * (x i + -c i) * (u x * u x)) a = 0 -/ simp only [(k _).ib,sum_const_zero]
  --> x : X  ⊢ ∑ i, pd i (fun x => p (rr c x) * (x i + -c i) * (u x * u x)) x = …
  simp only [fun i=>((((Hd.r c).comp d).mul ((Hd.co i).add (.const (-c i)))).mul ((h.t.hd i).mul (h.t.hd i))).eq]
  --> ⊢ ∑ x_1, ((q x * (2 * (x x_1 - c x_1)) * (x x_1 + -c x_1) + p (rr c x) * ((if True then 1 else 0) + 0)) * (u x * u x) + p (rr c x) * (x x_1 + -c x_1) * (pd x_1 u x * u x + u x * pd x_1 u x)) = …
  generalize p (rr c x)=y; simp [rr,Fin.sum_univ_three];/-> y : ℝ  ⊢ (long) -/ ring
lemma sqv (u c x) (a:ℝ):0≤ke u x+2*a*u x*(∑i,(x i-c i)*pd i u x)+a^2*rr c x*u x^2 :=
  (sum_nonneg (s:=univ) fun i _=>sq_nonneg (pd i u x+a*u x*(x i-c i))).trans_eq (by simp [ke,rr,Fin.sum_univ_three];/-> ⊢ (pd 0 u x + a * u x * (x 0 - c 0)) ^ 2 + (pd 1 u x + a * u x * (x 1 - c 1)) ^ 2 + (pd 2 u x + a * u x * (x 2 - c 2)) ^ 2 = pd 0 u x ^ 2 + pd 1 u x ^ 2 + pd 2 u x ^ 2 + 2 * a * u x * ((x 0 - c 0) * pd 0 u x + (x 1 - c 1) * pd 1 u x + (x 2 - c 2) * pd 2 u x) + a ^ 2 * ((x 0 - c 0) ^ 2 + (x 1 - c 1) ^ 2 + (x 2 - c 2) ^ 2) * u x ^ 2 -/ ring)
lemma iq2 {e t:ℝ} (h:0<t+e):iq e t^2*(t+e)=1 := by rw [iq,inv_pow,Real.sq_sqrt h.le];/-> ⊢ (t + e)⁻¹ * (t + e) = 1 -/ field_simp
lemma hardy {u} (h:D u) (c) {e:ℝ} (k:0<e):∫x,(rr c x+e)⁻¹*u x^2≤4*∫x,ke u x := by
  have p (x):0<rr c x+e := by linarith [rr0 c x]
  have t:T fun x=>(rr c x+e)⁻¹ := ((T.q c e k).pow 2).to fun x=>eq_inv_of_mul_eq_one_left (iq2 (p x))
  obtain ⟨z,a,b,d⟩:=radial h c (p:=fun t=>(t+e)⁻¹) t fun x=>((hasDerivAt_id' _).add_const e).inv (p x).ne'
  --> z : X → ℝ;  a : D z;  b : ∫ (x : X), z x = 0
  --> d : ∀ (x : X), z x = (3 * (rr c x + e)⁻¹ + 2 * rr c x * (-1 / (rr c x + e) ^ 2)) * u x ^ 2 + 2 * (rr c x + e)⁻¹ * u x * ∑ i, (x i - c i) * pd i u x
  have:=keD h
  --> this : D (ke u)
  calc _≤∫x,4*ke u x+2*z x := integral_mono (by dd) (by dd) fun x=>by
        --> x : X  ⊢ (rr c x + e)⁻¹ * u x ^ 2 ≤ 4 * ke u x + 2 * z x
        have s:=sqv u c x ((rr c x+e)⁻¹/2)
        --> s : 0 ≤ ke u x + 2 * ((rr c x + e)⁻¹ / 2) * u x * ∑ i, (x i - c i) * pd i u x + ((rr c x + e)⁻¹ / 2) ^ 2 * rr c x * u x ^ 2
        have:(rr c x+e)⁻¹^2*rr c x≤(rr c x+e)⁻¹ := by have:=p x;field_simp;/-> this : 0 < rr c x + e  ⊢ rr c x ≤ rr c x + e -/ linarith
        simp only [d,div_eq_mul_inv,←inv_pow]
        --> ⊢ (rr c x + e)⁻¹ * u x ^ 2 ≤ 4 * ke u x + 2 * ((3 * (rr c x + e)⁻¹ + 2 * rr c x * (-1 * (rr c x + e)⁻¹ ^ 2)) * u x ^ 2 + 2 * (rr c x + e)⁻¹ * u x * ∑ i, (x i - c i) * pd i u x)
        linarith [mul_le_mul_of_nonneg_right this (sq_nonneg (u x))]
    _=_ := by rw [integral_add (by dd) (by dd)];/-> ⊢ (∫ (a : X), 4 * ke u a) + ∫ (a : X), 2 * z a = 4 * ∫ (x : X), ke u x -/ simp [integral_const_mul,b]
lemma cell (g:ℕ→ℝ) (n) {t} (h:g 0≤t):g n≤t∨∃i<n,g i≤t∧t≤g (i+1) := by
  induction n with
  --> ⊢ g 0 ≤ t ∨ ∃ i < 0, g i ≤ t ∧ t ≤ g (i + 1)
  | zero => exact .inl h
  --> k : g n ≤ t ∨ ∃ i < n, g i ≤ t ∧ t ≤ g (i + 1)
  --> ⊢ g (n + 1) ≤ t ∨ ∃ i < n + 1, g i ≤ t ∧ t ≤ g (i + 1)
  | succ n k => rcases k with k|⟨i,a,b⟩; exact (le_total _ _).imp id fun l=>⟨n,by omega,k,l⟩; /-> i : ℕ;  a : i < n;  b : g i ≤ t ∧ t ≤ g (i + 1) -/ exact .inr ⟨i,by omega,b⟩
lemma gr0 {a} (h:0≤a) (b i):0≤gr a b i := by unfold gr;/-> ⊢ 0 ≤ if i = 0 then 0 else a * rexp (b * ↑i) -/ split_ifs <;> positivity
lemma gmono {n} {a c:ℕ→ℝ} (h:∀w<n,0≤a w∧0≤c w) {s t:ℝ} (k:s≤t):∑w∈range n,c w*exp (-a w*t)≤∑w∈range n,c w*exp (-a w*s) :=
  sum_le_sum fun w m=>by obtain ⟨a,b⟩:=h w (mem_range.1 m); /-> h : ∀ w < n, 0 ≤ a✝ w ∧ 0 ≤ c w;  a : 0 ≤ a✝ w;  b : 0 ≤ c w  ⊢ c w * rexp (-a✝ w * t) ≤ c w * rexp (-a✝ w * s) -/ exact mul_le_mul_of_nonneg_left (exp_le_exp.2 (by nlinarith)) b
lemma gone {n} {a c:ℕ→ℝ} (h:∀w<n+1,0≤a w∧0≤c w) (z:a 0=0) (t):c 0≤∑w∈range (n+1),c w*exp (-a w*t) := by
  simpa [z] using single_le_sum (f:=fun w=>c w*exp (-a w*t)) (fun w m=>mul_nonneg (h w (mem_range.1 m)).2 (exp_pos _).le) (mem_range.2 n.succ_pos)
lemma vv (w) (h:w<27):0≤va w∧0≤vc w := ⟨(F_v w h).1,(F_v w h).2.1⟩
lemma Vgm {s t} (h:s≤t):Vg t≤Vg s := gmono vv h
lemma Sgm {s t} (h:s≤t):Sg t≤Sg s := gmono F_s h
lemma wlm {s t} (h:s≤t):wl t≤wl s := by simp only [wl,neg_mul];/-> ⊢ 0.13125 * rexp (-(1 * t)) ≤ 0.13125 * rexp (-(1 * s)) -/ gcongr
lemma wl0 (t):0≤wl t := by unfold wl;/-> ⊢ 0 ≤ 0.13125 * rexp (-1 * t) -/ positivity
lemma locP {t} (h:0≤t):Vg t+19*wl t≤Sg t+8*wl t*iq 0.000000000001 t := by
  have:=wl0 t
  --> this : 0 ≤ wl t
  rw [iq,←div_eq_mul_inv]
  --> ⊢ Vg t + 19 * wl t ≤ Sg t + 8 * wl t / √(t + 1e-12)
  rcases cell g3 (ng 2) (t:=t) (by simpa [g3,gr]) with a|⟨i,k,a,b⟩
  --> a : g3 (ng 2) ≤ t
  · have s:sc 0≤Sg t := gone F_s F_loc.2.2 t
    have:0≤8*wl t/√(t+0.000000000001) := by positivity
    linarith [F_loc.2.1,Vgm a,wlm a]
  --> i : ℕ;  k : i < ng 2;  a : g3 i ≤ t;  b : t ≤ g3 (i + 1)
  grw [Vgm a]; nth_grw 1 [wlm a]; grw [F_loc.1 i k,Sgm b]; have:=wlm b; /-> this : wl (g3 (i + 1)) ≤ wl t  ⊢ Sg t + 8 * wl (g3 (i + 1)) / √(g3 (i + 1) + 1e-12) ≤ Sg t + 8 * wl t / √(t + 1e-12) -/ gcongr
lemma vgP {r:ℝ} (h:0<r):1/r≤Vg (r^2)+dl*(r^2)⁻¹ := by
  have s:vc 0≤Vg (r^2) := gone vv F_vg.2.2 _
  have z:=(vv 0 (by simp)).2
  --> z : 0 ≤ vc 0
  have d:0<dl := by norm_num [dl]
  suffices 1-dl/r≤r*Vg (r^2) by field_simp at this ⊢;/-> this : r - dl ≤ r ^ 2 * Vg (r ^ 2)  ⊢ r ≤ r ^ 2 * Vg (r ^ 2) + dl -/ linarith
  rcases cell g1 (ng 0) (t:=r) (by simp [g1,gr,h.le]) with a|⟨i,k,a,b⟩
  --> a : g1 (ng 0) ≤ r
  · nlinarith [F_vg.2.1,div_pos d h]
  --> i : ℕ;  k : i < ng 0;  a : g1 i ≤ r;  b : r ≤ g1 (i + 1)
  calc _≤1-dl/g1 (i+1) := by gcongr
    _≤_ := F_vg.1 i k
    _≤_ := mul_le_mul a (Vgm (by gcongr)) (z.trans (gone vv F_vg.2.2 _)) h.le
lemma kgP {r:ℝ} (h:0≤r):r/(1+0.002*r)≤Kg (r^2)∧0<Kg (r^2) := by
  have m (i) (a:g2 i≤r):Kg (g2 i^2)≤Kg (r^2) := sum_le_sum fun w m=>by
    --> i : ℕ;  a : g2 i ≤ r;  w : ℕ;  m : w ∈ range 17
    --> ⊢ kc w * rexp (-ka w * g2 i ^ 2) ≤ kc w * rexp (-ka w * r ^ 2)
    have:g2 i^2≤r^2 := pow_le_pow_left₀ (gr0 (by norm_num) _ _) a 2
    obtain ⟨b,c|c⟩:=F_k w (mem_range.1 m); /-> b : 0 ≤ ka w;  c : ka w = 0 -/ simp [c]
    --> b : 0 ≤ ka w;  c : kc w ≤ 0
    exact mul_le_mul_of_nonpos_left (exp_le_exp.2 (by nlinarith)) c
  rcases cell g2 (ng 1) (t:=r) (by simp [g2,gr,h]) with a|⟨i,k,a,b⟩
  --> a : g2 (ng 1) ≤ r
  · have:=F_kg.2.trans (m _ a)
    --> this : 500 ≤ Kg (r ^ 2)
    exact ⟨le_trans (by rw [div_le_iff₀ (by positivity)];linarith) this,by linarith⟩
  --> i : ℕ;  k : i < ng 1;  a : g2 i ≤ r;  b : r ≤ g2 (i + 1)
  have p:0<g2 (i+1) := by rw [g2,gr,if_neg (by simp)];/-> ⊢ 0 < 5e-2 * rexp (1e-5 * ↑(i + 1)) -/ positivity
  have:=(F_kg.1 i k).trans (m _ a)
  --> this : g2 (i + 1) / (1 + 2e-3 * g2 (i + 1)) ≤ Kg (r ^ 2)
  exact ⟨le_trans (by rw [div_le_div_iff₀ (by positivity) (by positivity)];linarith) this,lt_of_lt_of_le (by positivity) this⟩
lemma vlP {r:ℝ} (h:0<r):Vl (r^2)≤1/r := by
  rw [le_div_iff₀' h]
  --> ⊢ r * Vl (r ^ 2) ≤ 1
  rcases cell g1 (ng 0) (t:=r) (by simp [g1,gr,h.le]) with a|⟨i,k,a,b⟩
  --> a : g1 (ng 0) ≤ r
  · suffices Vl (r^2)*r^2≤r by nlinarith
    refine le_trans ?_ (F_vl.2.trans a)
    --> ⊢ Vl (r ^ 2) * r ^ 2 ≤ ∑ w ∈ range 27, vl w / max (va w) 3e-3
    rw [Vl,sum_mul]; refine sum_le_sum fun w m=>?_
    --> w : ℕ;  m : w ∈ range 27  ⊢ vl w * rexp (-va w * r ^ 2) * r ^ 2 ≤ vl w / max (va w) 3e-3
    obtain ⟨-,-,b,c|c⟩:=F_v w (mem_range.1 m); /-> b : 0 ≤ vl w;  c : vl w = 0 -/ simp [c]
    --> b : 0 ≤ vl w;  c : 3e-3 ≤ va w
    have:0<va w := by linarith
    rw [max_eq_left c,neg_mul,exp_neg]; field_simp
    --> ⊢ vl w * va w * r ^ 2 ≤ vl w * rexp (va w * r ^ 2)
    nlinarith [add_one_le_exp (va w*r^2)]
  --> i : ℕ;  k : i < ng 0;  a : g1 i ≤ r;  b : r ≤ g1 (i + 1)
  exact le_trans (mul_le_mul b (gmono (fun w k=>⟨(F_v w k).1,(F_v w k).2.2.1⟩) (pow_le_pow_left₀ (gr0 (by norm_num) _ _) a 2)) (sum_nonneg fun w m=>mul_nonneg (F_v w (mem_range.1 m)).2.2.1 (exp_pos _).le) (by linarith)) (F_vl.1 i k)
lemma gsT {n} {a c:ℕ→ℝ} (h:∀w<n,0≤a w∧0≤c w) (p):T fun x=>∑w∈range n,c w*exp (-a w*rr p x) := T.sum fun w m=>.mul (.const _) (T.gr (h w (mem_range.1 m)).1 p)
lemma VgT (c):T fun x=>Vg (rr c x) := gsT vv c
def lcf (u:X→ℝ) (c x:X) := wl (rr c x)*ke u x+(Sg (rr c x)-Vg (rr c x))*u x^2
lemma locI {u} (h:D u) (c):D (lcf u c)∧0≤∫x,lcf u c x := by
  have w:T fun x=>wl (rr c x) := .mul (.const _) (T.gr zero_le_one c)
  have l:D (lcf u c) := ((keD h).lm w).add (h.sq.lm ((gsT F_s c).sub (VgT c)))
  have P (x):=locP (rr0 c x)
  --> P : ∀ (x : X), Vg (rr c x) + 19 * wl (rr c x) ≤ Sg (rr c x) + 8 * wl (rr c x) * iq 1e-12 (rr c x)
  have k:(0:ℝ)<0.000000000001 := by norm_num
  generalize (0.000000000001:ℝ)=e at P k
  --> e : ℝ;  P : ∀ (x : X), Vg (rr c x) + 19 * wl (rr c x) ≤ Sg (rr c x) + 8 * wl (rr c x) * iq e (rr c x)
  --> k : 0 < e
  have p (x):0<rr c x+e := by linarith [rr0 c x]
  have t:=T.q c e k
  --> t : T fun x => iq e (rr c x)
  obtain ⟨z,a,b,d⟩:=radial h c (p:=fun t=>wl t*(4*iq e t-1)) (q:=fun x=>wl (rr c x)*(1-4*iq e (rr c x)-2*iq e (rr c x)^3)) (by dd) fun x=>
    (((exd (-1) _).const_mul 0.13125).mul (((iqd (p x)).const_mul 4).sub_const 1)).congr_deriv (by unfold wl;/-> x : X  ⊢ 0.13125 * (-1 * rexp (-1 * rr c x)) * (4 * iq e (rr c x) - 1) + 0.13125 * rexp (-1 * rr c x) * (4 * (-(1 / 2) * iq e (rr c x) ^ 3)) = 0.13125 * rexp (-1 * rr c x) * (1 - 4 * iq e (rr c x) - 2 * iq e (rr c x) ^ 3) -/ ring)
  --> z : X → ℝ;  a : D z;  b : ∫ (x : X), z x = 0
  --> d : ∀ (x : X), z x = (3 * (wl (rr c x) * (4 * iq e (rr c x) - 1)) + 2 * rr c x * (wl (rr c x) * (1 - 4 * iq e (rr c x) - 2 * iq e (rr c x) ^ 3))) * u x ^ 2 + 2 * (wl (rr c x) * (4 * iq e (rr c x) - 1)) * u x * ∑ i, (x i - c i) * pd i u x
  refine ⟨l,le_trans (by simp [integral_neg,b]) (integral_mono a.neg.int l.int fun x=>?_)⟩
  --> x : X  ⊢ -z x ≤ lcf u c x
  have s:=mul_nonneg (wl0 (rr c x)) (sqv u c x (4*iq e (rr c x)-1))
  --> s : 0 ≤ wl (rr c x) * (ke u x + 2 * (4 * iq e (rr c x) - 1) * u x * ∑ i, (x i - c i) * pd i u x + (4 * iq e (rr c x) - 1) ^ 2 * rr c x * u x ^ 2)
  have i:=iq2 (p x)
  --> i : iq e (rr c x) ^ 2 * (rr c x + e) = 1
  have j:0≤ iq e (rr c x) := by unfold iq;/-> ⊢ 0 ≤ (√(rr c x + e))⁻¹ -/ positivity
  have r:=rr0 c x
  --> r : 0 ≤ rr c x
  have P:=P x
  --> P : Vg (rr c x) + 19 * wl (rr c x) ≤ Sg (rr c x) + 8 * wl (rr c x) * iq e (rr c x)
  rw [d,lcf]; generalize rr c x=t at s i j r P ⊢; generalize iq e t=q at s i j P ⊢
  --> t : ℝ;  r : 0 ≤ t;  q : ℝ
  --> s : 0 ≤ wl t * (ke u x + 2 * (4 * q - 1) * u x * ∑ i, (x i - c i) * pd i u x + (4 * q - 1) ^ 2 * t * u x ^ 2)
  --> i : q ^ 2 * (t + e) = 1;  j : 0 ≤ q;  P : Vg t + 19 * wl t ≤ Sg t + 8 * wl t * q
  --> ⊢ -((3 * (wl t * (4 * q - 1)) + 2 * t * (wl t * (1 - 4 * q - 2 * q ^ 3))) * u x ^ 2 + 2 * (wl t * (4 * q - 1)) * u x * ∑ i, (x i - c i) * pd i u x) ≤ wl t * ke u x + (Sg t - Vg t) * u x ^ 2
  have m:q^2*t≤1 := by nlinarith [sq_nonneg q]
  have:8*q-19≤3*(4*q-1)+2*t*(1-4*q-2*q^3)-(4*q-1)^2*t := by nlinarith [mul_le_mul_of_nonneg_left m j]
  linarith [mul_le_mul_of_nonneg_left this (mul_nonneg (wl0 t) (sq_nonneg (u x))),mul_le_mul_of_nonneg_left P (sq_nonneg (u x))]
def nu (n m:ℕ):X := ![nc 0 n,nc 1 n,nc 2 m]
def SN (f:ℝ→ℝ) (x:X) := ∑n∈range 3,∑m∈range 2,f (rr (nu n m) x)
lemma VT:T (SN Vg) := T.sum fun _ _=>T.sum fun _ _=>VgT _
lemma cell1 (t:ℝ):∃i<ng 3+1,(∀d n,ds i d n≤(t-if n<3 then nc d n else 0)^2)∧(0< i ∧ i< ng 3→t^2≤du i) := by
  have (N:ℕ):∃i<N+1,(i=0∨ed (i-1)≤t)∧(i=N∨t≤ed i) := by
    induction N with
    --> ⊢ ∃ i < 0 + 1, (i = 0 ∨ ed (i - 1) ≤ t) ∧ (i = 0 ∨ t ≤ ed i)
    | zero => simp
    | succ N h =>
      --> h : ∃ i < N + 1, (i = 0 ∨ ed (i - 1) ≤ t) ∧ (i = N ∨ t ≤ ed i)
      --> ⊢ ∃ i < N + 1 + 1, (i = 0 ∨ ed (i - 1) ≤ t) ∧ (i = N + 1 ∨ t ≤ ed i)
      obtain ⟨i,h⟩:=h; by_cases k:ed N≤t
      --> i : ℕ;  h : i < N + 1 ∧ (i = 0 ∨ ed (i - 1) ≤ t) ∧ (i = N ∨ t ≤ ed i);  k : ed N ≤ t
      · exact ⟨N+1,by simp [k]⟩
      --> i : ℕ;  h : i < N + 1 ∧ (i = 0 ∨ ed (i - 1) ≤ t) ∧ (i = N ∨ t ≤ ed i);  k : ¬ed N ≤ t
      exact ⟨i,by grind⟩
  obtain ⟨i,a,b,c⟩:=this (ng 3)
  --> i : ℕ;  a : i < ng 3 + 1;  b : i = 0 ∨ ed (i - 1) ≤ t;  c : i = ng 3 ∨ t ≤ ed i
  refine ⟨i,a,fun d n=>?_,fun h=>?_⟩
  --> d n : ℕ  ⊢ ds i d n ≤ (t - if n < 3 then nc d n else 0) ^ 2
  · rw [ds]; generalize (if n<3 then nc d n else 0)=y
    --> y : ℝ
    --> ⊢ max 0 (max (if i = 0 then 0 else ed (i - 1) - y) (if i = ng 3 then 0 else y - ed i)) ^ 2 ≤ (t - y) ^ 2
    rw [←sq_abs (t-y)]; apply pow_le_pow_left₀ (le_max_left _ _); clear this; /-> ⊢ max 0 (max (if i = 0 then 0 else ed (i - 1) - y) (if i = ng 3 then 0 else y - ed i)) ≤ |t - y| -/ grind
  --> h : 0 < i ∧ i < ng 3  ⊢ t ^ 2 ≤ du i
  have b:=b.resolve_left (by omega); have c:=c.resolve_left (by omega)
  --> b : ed (i - 1) ≤ t;  c : t ≤ ed i
  rw [du,le_max_iff]; /-> ⊢ t ^ 2 ≤ ed (i - 1) ^ 2 ∨ t ^ 2 ≤ ed i ^ 2 -/ exact (le_total t 0).imp (fun _=>by nlinarith) fun _=>by nlinarith
lemma gridP (x):SN wl x+t0*exp (-b0*rr 0 x)≤tau∧SN Sg x-0.64≤(bA-bB*rr 0 x)*exp (-b0*rr 0 x) := by
  choose i a b c using fun d=>cell1 (x d)
  --> i : Fin 3 → ℕ;  a : ∀ (d : Fin 3), i d < ng 3 + 1
  --> b : ∀ (d : Fin 3) (d_1 n : ℕ), ds (i d) d_1 n ≤ (x d - if n < 3 then nc d_1 n else 0) ^ 2
  --> c : ∀ (d : Fin 3), 0 < i d ∧ i d < ng 3 → x d ^ 2 ≤ du (i d)
  obtain ⟨p,q⟩:=F_grid _ (a 0) _ (a 1) _ (a 2)
  --> p : ∑ n ∈ range 3, ∑ m ∈ range 2, wl (ds (i 0) 0 n + ds (i 1) 1 n + ds (i 2) 2 m) + t0 * rexp (-b0 * (ds (i 0) 0 3 + ds (i 1) 1 3 + ds (i 2) 2 3)) ≤ tau
  --> q : ∑ n ∈ range 3, ∑ m ∈ range 2, Sg (ds (i 0) 0 n + ds (i 1) 1 n + ds (i 2) 2 m) - 0.64 + tail ≤ if (0 < i 0 ∧ i 0 < ng 3) ∧ (0 < i 1 ∧ i 1 < ng 3) ∧ 0 < i 2 ∧ i 2 < ng 3 then osc (du (i 0) + du (i 1) + du (i 2)) else 0
  obtain ⟨z,y⟩:=F_b0
  --> z : 0 < b0;  y : 0 < bB
  have l (n) (h:n∈range 3) (m) (k:m∈range 2):ds (i 0) 0 n+ds (i 1) 1 n+ds (i 2) 2 m≤rr (nu n m) x := by
    rw [mem_range] at h k; grw [b,b,b,if_pos h,if_pos h,if_pos (by omega)]; /-> h : n < 3;  k : m < 2  ⊢ (x 0 - nc 0 n) ^ 2 + (x 1 - nc 1 n) ^ 2 + (x 2 - nc 2 m) ^ 2 ≤ rr (nu n m) x -/ simp [rr,nu,Fin.sum_univ_three]
  constructor
  --> ⊢ SN wl x + t0 * rexp (-b0 * rr 0 x) ≤ tau
  · refine le_trans (add_le_add (sum_le_sum fun n h=>sum_le_sum fun m k=>wlm (l n h m k)) ?_) p
    --> ⊢ t0 * rexp (-b0 * rr 0 x) ≤ t0 * rexp (-b0 * (ds (i 0) 0 3 + ds (i 1) 1 3 + ds (i 2) 2 3))
    simp only [t0,neg_mul]; gcongr; grw [b,b,b]; /-> ⊢ (x 0 - if 3 < 3 then nc 0 3 else 0) ^ 2 + (x 1 - if 3 < 3 then nc 1 3 else 0) ^ 2 + (x 2 - if 3 < 3 then nc 2 3 else 0) ^ 2 ≤ rr 0 x -/ simp [rr,Fin.sum_univ_three]
  --> ⊢ SN Sg x - 0.64 ≤ (bA - bB * rr 0 x) * rexp (-b0 * rr 0 x)
  have s:SN Sg x≤_ := sum_le_sum fun n h=>sum_le_sum fun m k=>Sgm (l n h m k)
  --> s : SN Sg x ≤ ∑ i_1 ∈ range 3, ∑ i_2 ∈ range 2, Sg (ds (i 0) 0 i_1 + ds (i 1) 1 i_1 + ds (i 2) 2 i_2)
  have q:=q.trans (c:=osc (rr 0 x)) (by
    --> ⊢ (if (0 < i 0 ∧ i 0 < ng 3) ∧ (0 < i 1 ∧ i 1 < ng 3) ∧ 0 < i 2 ∧ i 2 < ng 3 then osc (du (i 0) + du (i 1) + du (i 2)) else 0) ≤ osc (rr 0 x)
    split_ifs with h
    --> h : (0 < i 0 ∧ i 0 < ng 3) ∧ (0 < i 1 ∧ i 1 < ng 3) ∧ 0 < i 2 ∧ i 2 < ng 3
    --> ⊢ osc (du (i 0) + du (i 1) + du (i 2)) ≤ osc (rr 0 x)
    · have:rr 0 x≤du (i 0)+du (i 1)+du (i 2) := by grw [←c 0 h.1,←c 1 h.2.1,←c 2 h.2.2]; /-> ⊢ rr 0 x ≤ x 0 ^ 2 + x 1 ^ 2 + x 2 ^ 2 -/ simp [rr,Fin.sum_univ_three]
      simp only [osc,neg_mul]; /-> ⊢ max (bA - bB * (du (i 0) + du (i 1) + du (i 2))) 0 * rexp (-(b0 * (du (i 0) + du (i 1) + du (i 2)))) ≤ max (bA - bB * rr 0 x) 0 * rexp (-(b0 * rr 0 x)) -/ gcongr
    --> h : ¬((0 < i 0 ∧ i 0 < ng 3) ∧ (0 < i 1 ∧ i 1 < ng 3) ∧ 0 < i 2 ∧ i 2 < ng 3)  ⊢ 0 ≤ osc (rr 0 x)
    unfold osc;/-> ⊢ 0 ≤ max (bA - bB * rr 0 x) 0 * rexp (-b0 * rr 0 x) -/ positivity)
  --> q : ∑ n ∈ range 3, ∑ m ∈ range 2, Sg (ds (i 0) 0 n + ds (i 1) 1 n + ds (i 2) 2 m) - 0.64 + tail ≤ osc (rr 0 x)
  suffices ∀t,osc t≤(bA-bB*t)*exp (-b0*t)+tail by linarith [this (rr 0 x)]
  intro t; unfold osc tail
  --> t : ℝ
  --> ⊢ max (bA - bB * t) 0 * rexp (-b0 * t) ≤ (bA - bB * t) * rexp (-b0 * t) + bB / b0 * rexp (-1 - b0 * bA / bB)
  rcases le_total (bA-bB*t) 0 with h|h
  --> h : bA - bB * t ≤ 0
  · rw [max_eq_right h,show -1-b0*bA/bB=(-1-b0*bA/bB+b0*t)+-b0*t by ring,exp_add]
    --> ⊢ 0 * rexp (-b0 * t) ≤ (bA - bB * t) * rexp (-b0 * t) + bB / b0 * (rexp (-1 - b0 * bA / bB + b0 * t) * rexp (-b0 * t))
    grw [←add_one_le_exp (-1-b0*bA/bB+b0*t)]; apply le_of_eq; field_simp; /-> ⊢ 0 * b0 = b0 * (bA - t * bB) + (-bB - b0 * bA + b0 * t * bB + bB) -/ ring
  --> h : 0 ≤ bA - bB * t
  rw [max_eq_left h,le_add_iff_nonneg_right];/-> ⊢ 0 ≤ bB / b0 * rexp (-1 - b0 * bA / bB) -/ positivity
def hb (n:N3) (x:X) := h3 n x*exp (-(b0/2)*rr 0 x)
def qf (u:X→ℝ) := ∫x,tau*ke u x+(0.64-SN Vg x)*u x^2
lemma base {u} (h:D u):0≤qf u+t0*∑n∈LS,lw n*ip (hb n) u^2 := by
  have g:=T.gr (half_pos F_b0.1).le 0
  --> g : T fun x => rexp (-(b0 / 2) * rr 0 x)
  have v:=h.lm g
  --> v : D fun x => rexp (-(b0 / 2) * rr 0 x) * u x
  have o:=oscI v
  --> o : (om * (2 * ↑NN + 3) * ip (fun x => rexp (-(b0 / 2) * rr 0 x) * u x) fun x => rexp (-(b0 / 2) * rr 0 x) * u x) - ∫ (x : X), ke (fun x => rexp (-(b0 / 2) * rr 0 x) * u x) x + om ^ 2 * rr 0 x * (rexp (-(b0 / 2) * rr 0 x) * u x) ^ 2 ≤ ∑ n ∈ LS, lw n * (ip (h3 n) fun x => rexp (-(b0 / 2) * rr 0 x) * u x) ^ 2
  obtain ⟨z,a,b,d⟩:=radial h 0 (p:=fun t=>exp (-b0*t)) (T.gr F_b0.1.le 0) fun x=>exd _ _
  --> z : X → ℝ;  a : D z;  b : ∫ (x : X), z x = 0
  --> d : ∀ (x : X), z x = (3 * rexp (-b0 * rr 0 x) + 2 * rr 0 x * (-b0 * rexp (-b0 * rr 0 x))) * u x ^ 2 + 2 * rexp (-b0 * rr 0 x) * u x * ∑ i, (x i - 0 i) * pd i u x
  have dv (i):=(((Hd.r 0).comp fun x=>exd (-(b0/2)) _).mul (h.t.hd i)).eq
  --> dv : ∀ (i : Fin 3), (pd i fun x => rexp (-(b0 / 2) * rr 0 x) * u x) = fun x => -(b0 / 2) * rexp (-(b0 / 2) * rr 0 x) * (2 * (x i - 0 i)) * u x + rexp (-(b0 / 2) * rr 0 x) * pd i u x
  set w:=fun x=>exp (-(b0/2)*rr 0 x)*u x
  have e (n):ip (h3 n) w=ip (hb n) u := by simp only [ip,hb,w,mul_assoc]
  simp only [e] at o
  --> o : … ≤ ∑ x ∈ LS, lw x * ip (hb x) u ^ 2
  have k1:=keD h; have k2:=keD v; have k3:=rrT 0; have k4:=VT; have k5 (c):=(locI h c).1
  --> k1 : D (ke u);  k2 : D (ke w);  k3 : T (rr 0);  k4 : T (SN Vg);  k5 : ∀ (c : X), D (lcf u c)
  have p:0≤∫x,∑n∈range 3,∑m∈range 2,lcf u (nu n m) x := by
    rw [integral_finset_sum _ fun _ _=>by dd]; refine sum_nonneg fun _ _=>?_
    --> x✝¹ : ℕ;  x✝ : x✝¹ ∈ range 3  ⊢ 0 ≤ ∫ (a : X), ∑ m ∈ range 2, lcf u (nu x✝¹ m) a
    rw [integral_finset_sum _ fun _ _=>by dd]; /-> ⊢ 0 ≤ ∑ i ∈ range 2, ∫ (a : X), lcf u (nu x✝¹ i) a -/ exact sum_nonneg fun _ _=>(locI h _).2
  have:∫x,(∑n∈range 3,∑m∈range 2,lcf u (nu n m) x)+t0*((ke w x+om^2*rr 0 x*w x^2)-om*(2*NN+3)*(w x*w x)+b0*z x)≤qf u := integral_mono (by dd) (by dd) fun x=>by
    --> x : X
    --> ⊢ ∑ n ∈ range 3, ∑ m ∈ range 2, lcf u (nu n m) x + t0 * (ke w x + om ^ 2 * rr 0 x * w x ^ 2 - om * (2 * ↑NN + 3) * (w x * w x) + b0 * z x) ≤ tau * ke u x + (0.64 - SN Vg x) * u x ^ 2
    have:t0*((ke w x+om^2*rr 0 x*w x^2)-om*(2*NN+3)*(w x*w x)+b0*z x)=exp (-b0*rr 0 x)*(t0*ke u x-(bA-bB*rr 0 x)*u x^2) := by
      have:exp (-b0*rr 0 x)=exp (-(b0/2)*rr 0 x)^2 := by rw [sq,←exp_add];/-> ⊢ rexp (-b0 * rr 0 x) = rexp (-(b0 / 2) * rr 0 x + -(b0 / 2) * rr 0 x) -/ ring_nf
      simp only [ke,dv,d,this]; simp only [w]; generalize exp (-(b0/2)*rr 0 x)=y
      --> y : ℝ
      --> ⊢ t0 * (∑ x_1, (-(b0 / 2) * y * (2 * (x x_1 - 0 x_1)) * u x + y * pd x_1 u x) ^ 2 + om ^ 2 * rr 0 x * (y * u x) ^ 2 - om * (2 * ↑NN + 3) * (y * u x * (y * u x)) + b0 * ((3 * y ^ 2 + 2 * rr 0 x * (-b0 * y ^ 2)) * u x ^ 2 + 2 * y ^ 2 * u x * ∑ i, (x i - 0 i) * pd i u x)) = y ^ 2 * (t0 * ∑ i, pd i u x ^ 2 - (bA - bB * rr 0 x) * u x ^ 2)
      simp [rr,Fin.sum_univ_three,bA,bB];ring
    have p:=mul_le_mul_of_nonneg_right (gridP x).1 (show 0≤ke u x by unfold ke;/-> ⊢ 0 ≤ ∑ i, pd i u x ^ 2 -/ positivity)
    --> p : (SN wl x + t0 * rexp (-b0 * rr 0 x)) * ke u x ≤ tau * ke u x
    have q:=mul_le_mul_of_nonneg_right (gridP x).2 (sq_nonneg (u x))
    --> q : (SN Sg x - 0.64) * u x ^ 2 ≤ (bA - bB * rr 0 x) * rexp (-b0 * rr 0 x) * u x ^ 2
    simp only [this,lcf,SN,sum_range_succ,sum_range_zero] at p q ⊢; /-> p : (0 + (0 + wl (rr (nu 0 0) x) + wl (rr (nu 0 1) x)) + (0 + wl (rr (nu 1 0) x) + wl (rr (nu 1 1) x)) + (0 + wl (rr (nu 2 0) x) + wl (rr (nu 2 1) x)) + t0 * rexp (-b0 * rr 0 x)) * ke u x ≤ tau * ke u x;  q : (0 + (0 + Sg (rr (nu 0 0) x) + Sg (rr (nu 0 1) x)) + (0 + Sg (rr (nu 1 0) x) + Sg (rr (nu 1 1) x)) + (0 + Sg (rr (nu 2 0) x) + Sg (rr (nu 2 1) x)) - 0.64) * u x ^ 2 ≤ …  ⊢ (long) -/ linarith
  rw [integral_add (by dd) (by dd),integral_const_mul,integral_add (by dd) (by dd),integral_sub (by dd) (by dd),integral_const_mul,integral_const_mul,b] at this
  --> this : (∫ (a : X), ∑ n ∈ range 3, ∑ m ∈ range 2, lcf u (nu n m) a) + t0 * (((∫ (a : X), ke w a + om ^ 2 * rr 0 a * w a ^ 2) - om * (2 * ↑NN + 3) * ∫ (a : X), w a * w a) + b0 * 0) ≤ qf u
  rw [ip] at o; unfold t0 at *; /-> o : (om * (2 * ↑NN + 3) * ∫ (x : X), w x * w x) - … ≤ ∑ x ∈ LS, lw x * ip (hb x) u ^ 2;  this : … + 0.38 * … ≤ qf u  ⊢ 0 ≤ qf u + 0.38 * ∑ n ∈ LS, lw n * ip (hb n) u ^ 2 -/ linarith

end Z
end
noncomputable section
namespace Z
open MeasureTheory Finset Numerics
open Real hiding sqrt
set_option maxHeartbeats 400000
set_option autoImplicit false
variable [Fact Facts]
def PP (p:ℕ):Polynomial ℝ := ∑k∈range (dg p+1),Polynomial.monomial k (c0 p k)
lemma PPc (p k):(PP p).coeff k=c0 p k := by
  simp only [PP,Polynomial.finset_sum_coeff,Polynomial.coeff_monomial,sum_ite_eq',mem_range]; unfold c0;/-> ⊢ (if k < dg p + 1 then if k ≤ dg p then pc p k * rexp (-pb p ^ 2 / (4 * pa p)) else 0 else 0) = if k ≤ dg p then pc p k * rexp (-pb p ^ 2 / (4 * pa p)) else 0 -/ grind
lemma dPc (a b P k):(dP a b P).coeff k=P.coeff (k+1)*(k+1)+b*P.coeff k-2*a*(if k=0 then 0 else P.coeff (k-1)) := by
  simp only [dP,Polynomial.coeff_sub,Polynomial.coeff_add,Polynomial.coeff_C_mul,Polynomial.coeff_derivative]; /-> ⊢ … - 2 * a * (PX * P).coeff k = P.coeff (k + 1) * (↑k + 1) + b * P.coeff k - … -/ cases k <;> simp
def PM (p m:ℕ) := if m=0 then PP p else dP (pa p) (pb p) (dP (pa p) (pb p) (PP p))
lemma PMc (p m k):(PM p m).coeff k=co p m k := by by_cases h:m=0 <;> simp only [PM,co,h,if_true,if_false,dPc,PPc,c1]
lemma PMd (p m):(PM p m).natDegree≤dg p+2*m := Polynomial.natDegree_le_iff_coeff_eq_zero.2 fun k h=>by
  --> ⊢ (PM p m).coeff k = 0
  have z (k) (h:dg p<k):c0 p k=0 := if_neg (by omega)
  rw [PMc,co]; /-> ⊢ (if m = 0 then c0 p k else c1 p (k + 1) * (↑k + 1) + pb p * c1 p k - 2 * pa p * if k = 0 then 0 else c1 p (k - 1)) = 0 -/ by_cases e:m=0 <;> simp (disch:=omega) [e,c1,z]
lemma I1e (p m q n) {a} (h:0<a) (b):∫t,pg (PM p m*PM q n) a b t=I1 p m q n a b := by
  let J (k:ℕ):=∫t,pg (PX^k) a b t
  have I (k:ℕ) (c):=(pgi (PX^k) h b).const_mul c
  --> I : ∀ (k : ℕ) (c : ℝ), Integrable (fun x => c * pg (PX ^ k) a b x) volume
  have R (k:ℕ):(b*J k+k*J (k-1))*(1/(2*a))=J (k+1) := by
    have e (t:ℝ):pg (dP a b (PX^k)) a b t=b*pg (PX^k) a b t+k*pg (PX^(k-1)) a b t-2*a*pg (PX^(k+1)) a b t := by simp [pg,dP,Polynomial.derivative_X_pow];/-> ⊢ (↑k * t ^ (k - 1) + b * t ^ k - 2 * a * (t * t ^ k)) * rexp (-(a * t ^ 2) + b * t) = b * (t ^ k * rexp (-(a * t ^ 2) + b * t)) + ↑k * (t ^ (k - 1) * rexp (-(a * t ^ 2) + b * t)) - 2 * a * (t ^ (k + 1) * rexp (-(a * t ^ 2) + b * t)) -/ ring
    have:=pg0 (PX^k) h b; simp only [e] at this
    --> this : ∫ (t : ℝ), b * pg (PX ^ k) a b t + ↑k * pg (PX ^ (k - 1)) a b t - 2 * a * pg (PX ^ (k + 1)) a b t = 0
    rw [integral_sub ((I _ _).fun_add (I _ _)) (I _ _),integral_add (I _ _) (I _ _)] at this
    --> this : ((∫ (a_1 : ℝ), b * pg (PX ^ k) a b a_1) + ∫ (a_1 : ℝ), ↑k * pg (PX ^ (k - 1)) a b a_1) - ∫ (a_1 : ℝ), 2 * a * pg (PX ^ (k + 1)) a b a_1 = 0
    simp only [integral_const_mul,J] at this ⊢; field_simp; /-> this : ((b * ∫ (a_1 : ℝ), pg (PX ^ k) a b a_1) + ↑k * ∫ (a_1 : ℝ), pg (PX ^ (k - 1)) a b a_1) - 2 * a * ∫ (a_1 : ℝ), pg (PX ^ (k + 1)) a b a_1 = 0  ⊢ (b * ∫ (t : ℝ), pg (PX ^ k) a b t) + ↑k * ∫ (t : ℝ), pg (PX ^ (k - 1)) a b t = 2 * a * ∫ (t : ℝ), pg (PX ^ (k + 1)) a b t -/ linarith
  have G (r:ℕ):∀(k:ℕ) (y:ℝ),k*y=k*J (k-1)→ go p m q n (1/(2*a)) b r k (J k) y=∑j∈range (r+1),cv p m q n (k+j)*J (k+j) := by
    induction r with
    --> ⊢ ∀ (k : ℕ) (y : ℝ), ↑k * y = ↑k * J (k - 1) → go p m q n (1 / (2 * a)) b 0 k (J k) y = ∑ j ∈ range (0 + 1), cv p m q n (k + j) * J (k + j)
    | zero => intro k y _; rw [go];/-> k : ℕ;  y : ℝ;  a✝ : ↑k * y = ↑k * J (k - 1)  ⊢ (if 0 = 0 then cv p m q n k * J k else cv p m q n k * J k + go p m q n (1 / (2 * a)) b (0 - 1) (k + 1) ((b * J k + ↑k * y) * (1 / (2 * a))) (J k)) = … -/ simp
    --> z : ∀ (k : ℕ) (y : ℝ), ↑k * y = ↑k * J (k - 1) → go p m q n (1 / (2 * a)) b r k (J k) y = ∑ j ∈ range (r + 1), cv p m q n (k + j) * J (k + j)
    --> ⊢ ∀ (k : ℕ) (y : ℝ), ↑k * y = ↑k * J (k - 1) → go p m q n (1 / (2 * a)) b (r + 1) k (J k) y = ∑ j ∈ range (r + 1 + 1), cv p m q n (k + j) * J (k + j)
    | succ r z => intro k y e; rw [go,if_neg (by simp),e,R,Nat.add_sub_cancel,z (k+1) (J k) rfl,sum_range_succ' _ (r+1),add_comm]; /-> k : ℕ;  y : ℝ;  e : ↑k * y = ↑k * J (k - 1)  ⊢ ∑ j ∈ range (r + 1), cv p m q n (k + 1 + j) * J (k + 1 + j) + cv p m q n k * J k = ∑ k_1 ∈ range (r + 1), cv p m q n (k + (k_1 + 1)) * J (k + (k_1 + 1)) + cv p m q n (k + 0) * J (k + 0) -/ simp only [add_assoc,add_comm 1,add_zero]
  have:=G (dg p+2*m+(dg q+2*n)) 0 0 (by simp)
  --> this : go p m q n (1 / (2 * a)) b (dg p + 2 * m + (dg q + 2 * n)) 0 (J 0) 0 = ∑ j ∈ range (dg p + 2 * m + (dg q + 2 * n) + 1), cv p m q n (0 + j) * J (0 + j)
  simp only [J,pow_zero,pg1 h,zero_add,←integral_const_mul] at this
  --> this : go p m q n (1 / (2 * a)) b (dg p + 2 * m + (dg q + 2 * n)) 0 (m0 a b) 0 = ∑ x ∈ …, ∫ (a_1 : ℝ), cv p m q n x * pg (PX ^ x) a b a_1
  rw [I1,this,←integral_finset_sum _ fun _ _=>I _ _]; congr 1; ext t
  --> t : ℝ
  --> ⊢ pg (PM p m * PM q n) a b t = ∑ i ∈ range (dg p + 2 * m + (dg q + 2 * n) + 1), cv p m q n i * pg (PX ^ i) a b t
  rw [pg,Polynomial.eval_eq_sum_range' (Nat.lt_succ_of_le (Polynomial.natDegree_mul_le_of_le (PMd p m) (PMd q n))),sum_mul]
  --> ⊢ ∑ i ∈ range (dg p + 2 * m + (dg q + 2 * n)).succ, (PM p m * PM q n).coeff i * t ^ i * rexp (-a * t ^ 2 + b * t) = …
  simp [pg,cv,Polynomial.coeff_mul,Nat.sum_antidiagonal_eq_sum_range_succ_mk,PMc,mul_assoc]
lemma fpa (d u e):0<pa (fp d u e) := F_pa.2 _ (Nat.mod_lt _ F_pa.1)
def f1 (d u m:ℕ) (t:ℝ) := ∑e∈range (nt d u),pg (PM (fp d u e) m) (pa (fp d u e)) (pb (fp d u e)) t
lemma I2e (d u m v n) {a b} (ha:0≤a) (hb:0≤b) (c z):I2 d u m v n a c b z=∫t,exp (-a*(t-c)^2)*f1 d u m t*(exp (-b*(t-z)^2)*f1 d v n t) := by
  have p (e f):0<pa (fp d u e)+pa (fp d v f)+(a+b) := by linarith [fpa d u e,fpa d v f]
  simp only [I2,←I1e _ _ _ _ (p _ _)]
  --> ⊢ rexp (-a * c ^ 2 - b * z ^ 2) * ∑ x ∈ range (nt d u), ∑ x_1 ∈ range (nt d v), ∫ (t : ℝ), pg (PM (fp d u x) m * PM (fp d v x_1) n) (pa (fp d u x) + pa (fp d v x_1) + (a + b)) (pb (fp d u x) + pb (fp d v x_1) + 2 * (a * c + b * z)) t = …
  rw [←sum_product',←integral_finset_sum _ fun _ _=>pgi _ (p _ _) _,←integral_const_mul]; congr 1;ext t
  --> t : ℝ
  --> ⊢ rexp (-a * c ^ 2 - b * z ^ 2) * ∑ i ∈ range (nt d u) ×ˢ range (nt d v), pg (PM (fp d u i.1) m * PM (fp d v i.2) n) (pa (fp d u i.1) + pa (fp d v i.2) + (a + b)) (pb (fp d u i.1) + pb (fp d v i.2) + 2 * (a * c + b * z)) t = …
  rw [mul_mul_mul_comm,f1,f1,sum_mul_sum,←sum_product',mul_sum,mul_sum]; refine sum_congr rfl fun e _=>?_
  --> e : ℕ × ℕ;  x✝ : e ∈ range (nt d u) ×ˢ range (nt d v)
  --> ⊢ rexp (-a * c ^ 2 - b * z ^ 2) * pg (PM (fp d u e.1) m * PM (fp d v e.2) n) (pa (fp d u e.1) + pa (fp d v e.2) + (a + b)) (pb (fp d u e.1) + pb (fp d v e.2) + 2 * (a * c + b * z)) t = rexp (-a * (t - c) ^ 2) * rexp (-b * (t - z) ^ 2) * (pg (PM (fp d u e.1) m) (pa (fp d u e.1)) (pb (fp d u e.1)) t * pg (PM (fp d v e.2) n) (pa (fp d v e.2)) (pb (fp d v e.2)) t)
  rw [pgm,pg,pg,mul_left_comm,mul_left_comm (exp _*exp _)]; simp only [←exp_add]; congr 2;/-> ⊢ -a * c ^ 2 - b * z ^ 2 + (-… * t ^ 2 + … * t) = -a * (t - c) ^ 2 + -b * (t - z) ^ 2 + (-(pa (fp d u e.1) + pa (fp d v e.2)) * t ^ 2 + (pb (fp d u e.1) + pb (fp d v e.2)) * t) -/ ring
def DS:Submodule ℝ (X→ℝ) where
  carrier := {f|D f}
  add_mem' := D.add
  zero_mem' := D.z
  smul_mem' c _ h := D.lm h (.const c)
lemma dD (u:DS):D u.1 := u.2
def BB:DS→ₗ[ℝ]DS→ₗ[ℝ]ℝ := LinearMap.mk₂ ℝ (fun u v=>ip u.1 v.1)
  (fun u v w=>by simpa [ip,add_mul] using integral_add ((dD u).mul (dD w).t).int ((dD v).mul (dD w).t).int)
  (fun c u v=>by simp [ip,mul_assoc,integral_const_mul])
  (fun u v w=>by simpa [ip,mul_add] using integral_add ((dD u).mul (dD v).t).int ((dD u).mul (dD w).t).int)
  (fun c u v=>by simp [ip,mul_left_comm _ c,integral_const_mul])
lemma Be (u v):BB u v=∫x,u.1 x*v.1 x := rfl
lemma Bc (u v):BB u v=BB v u := ipc _ _
lemma Bp (u):0≤BB u u := ip0 _
def mT {f} (h:T f):DS→ₗ[ℝ]DS where
  toFun u := ⟨fun x=>f x*u.1 x,(dD u).lm h⟩
  map_add' u v := by ext;/-> x✝ : X  ⊢ ↑⟨fun x => f x * ↑(u + v) x, ⋯⟩ x✝ = ↑(⟨fun x => f x * ↑u x, ⋯⟩ + ⟨fun x => f x * ↑v x, ⋯⟩) x✝ -/ simp [mul_add]
  map_smul' c u := by ext;/-> x✝ : X  ⊢ ↑⟨fun x => f x * ↑(c • u) x, ⋯⟩ x✝ = ↑((RingHom.id ℝ) c • ⟨fun x => f x * ↑u x, ⋯⟩) x✝ -/ simp [mul_left_comm]
@[simp] lemma mTe {f} (h:T f) (u):(mT h u).1=fun x=>f x*u.1 x := rfl
def dL (i:Fin 3):DS→ₗ[ℝ]DS where
  toFun u := ⟨pd i u.1,(dD u).d i⟩
  map_add' u v := Subtype.ext (((dD u).t.hd i).add ((dD v).t.hd i)).eq
  map_smul' c u := Subtype.ext (((Hd.const c).mul ((dD u).t.hd i)).to (by simp)).eq
lemma dLe (i u):(dL i u).1=pd i u.1 := rfl
lemma dLs (i u v):BB (dL i u) v= -BB u (dL i v) := by
  have a:=dD u;have b:=dD v
  --> a : D ↑u;  b : D ↑v
  have:=(a.mul b.t).ib i
  --> this : ∫ (x : X), pd i (fun x => ↑u x * ↑v x) x = 0
  rw [((a.t.hd i).mul (b.t.hd i)).eq,integral_add (by dd) (by dd)] at this
  --> this : (∫ (a : X), pd i (↑u) a * ↑v a) + ∫ (a : X), ↑u a * pd i (↑v) a = 0
  exact eq_neg_of_add_eq_zero_left this
lemma mTs {f} (h:T f) (u v):BB (mT h u) v=BB u (mT h v) := by simp only [Be,mTe];congr 1;ext;/-> x✝ : X  ⊢ f x✝ * ↑u x✝ * ↑v x✝ = ↑u x✝ * (f x✝ * ↑v x✝) -/ ring
def Hm:DS→ₗ[ℝ]DS := (-tau)•∑i,dL i∘ₗdL i+(-1:ℝ)•mT VT+(0.64:ℝ)•LinearMap.id
lemma Hme (u):Hm u=(-tau)•∑i,dL i (dL i u)+(-1:ℝ)•mT VT u+(0.64:ℝ)•u := by simp only [Hm,Fin.sum_univ_three];/-> ⊢ (-tau • (dL 0 ∘ₗ dL 0 + dL 1 ∘ₗ dL 1 + dL 2 ∘ₗ dL 2) + -1 • mT ⋯ + 0.64 • LinearMap.id) u = -tau • ((dL 0) ((dL 0) u) + (dL 1) ((dL 1) u) + (dL 2) ((dL 2) u)) + -1 • (mT ⋯) u + 0.64 • u -/ rfl
macro "bl":tactic=>`(tactic|simp only [map_add,map_sub,map_smul,map_sum,LinearMap.add_apply,LinearMap.sub_apply,LinearMap.smul_apply,LinearMap.sum_apply,smul_eq_mul])
lemma Hs (u v):BB (Hm u) v=BB u (Hm v) := by simp only [Hme];bl;/-> ⊢ -tau * ∑ d, (BB ((dL d) ((dL d) u))) v + -1 * (BB ((mT ⋯) u)) v + 0.64 * (BB u) v = -tau * ∑ x, (BB u) ((dL x) ((dL x) v)) + -1 * (BB u) ((mT ⋯) v) + 0.64 * (BB u) v -/ simp only [dLs,mTs,neg_neg]
lemma Hq (u):BB u (Hm u)=qf u.1 := by
  have a:=dD u;have b:=VT;have k:=keD a
  --> a : D ↑u;  b : T (SN Vg);  k : D (ke ↑u)
  rw [←Hs,Hme];bl;simp only [dLs _ _ u]; simp only [qf,sub_mul]
  --> ⊢ -tau * ∑ x, -(BB ((dL x) u)) ((dL x) u) + -1 * (BB ((mT ⋯) u)) u + 0.64 * (BB u) u = ∫ (x : X), tau * ke (↑u) x + (0.64 * ↑u x ^ 2 - SN Vg x * ↑u x ^ 2)
  rw [integral_add (by dd) (by dd),integral_sub (by dd) (by dd)];simp only [integral_const_mul,ke]
  --> ⊢ … = (tau * ∫ (a : X), ∑ i, pd i (↑u) a ^ 2) + ((0.64 * ∫ (a : X), ↑u a ^ 2) - ∫ (a : X), SN Vg a * ↑u a ^ 2)
  rw [integral_finset_sum _ fun _ _=>by dd]; simp only [Be,dLe,mTe,sq,mul_assoc,sum_neg_distrib];/-> ⊢ ((-tau * -∑ x, ∫ (x_1 : X), pd x (↑u) x_1 * pd x (↑u) x_1) + -1 * ∫ (x : X), SN Vg x * (↑u x * ↑u x)) + 0.64 * ∫ (x : X), ↑u x * ↑u x = (tau * ∑ x, ∫ (a : X), pd x (↑u) a * pd x (↑u) a) + ((0.64 * ∫ (a : X), ↑u a * ↑u a) - ∫ (a : X), SN Vg a * (↑u a * ↑u a)) -/ ring
def bs (s i e:ℕ):DS := ⟨tp fun d=>f1 d (ix s i d) (de d e),tpD fun _=>D1.sum fun _ _=>pgD _ (fpa ..) _⟩
lemma bsd (s i e):dL e (dL e (bs s i 3))=bs s i e := by
  have h (d u) (P:ℕ→Polynomial ℝ) (t):=HasDerivAt.fun_sum (u:=range (nt d u)) fun e _=>pgd (P e) (pa (fp d u e)) (pb (fp d u e)) t
  --> h : ∀ (d u : ℕ) (P : ℕ → Polynomial ℝ) (t : ℝ), HasDerivAt (fun y => ∑ i ∈ range (nt d u), pg (P i) (pa (fp d u i)) (pb (fp d u i)) y) (∑ i ∈ range (nt d u), pg (dP (pa (fp d u i)) (pb (fp d u i)) (P i)) (pa (fp d u i)) (pb (fp d u i)) t) t
  have this (d:Fin 3):∃g:ℝ→ℝ,(∀t,HasDerivAt (f1 d (ix s i d) (de d 3)) (g t) t)∧∀t,HasDerivAt g (f1 d (ix s i d) 1 t) t := by
    rw [de,if_neg d.2.ne];/-> ⊢ ∃ g, (∀ (t : ℝ), HasDerivAt (f1 (↑d) (ix s i ↑d) 0) (g t) t) ∧ … -/ exact ⟨_,h _ _ _,h _ _ _⟩
  choose g a b using this
  --> g : Fin 3 → ℝ → ℝ;  a : ∀ (d : Fin 3) (t : ℝ), HasDerivAt (f1 (↑d) (ix s i ↑d) (de (↑d) 3)) (g d t) t
  --> b : ∀ (d : Fin 3) (t : ℝ), HasDerivAt (g d) (f1 (↑d) (ix s i ↑d) 1 t) t
  apply Subtype.ext; simp only [dLe,bs]
  --> ⊢ pd e (pd e (tp fun d => f1 (↑d) (ix s i ↑d) (de (↑d) 3))) = tp fun d => f1 (↑d) (ix s i ↑d) (de ↑d ↑e)
  rw [tpd a,tpd (g:=fun j=>if j=e then f1 j (ix s i j) 1 else g j) fun j t=>by split_ifs;exact b j t;/-> j : Fin 3;  t : ℝ;  h✝ : ¬j = e  ⊢ HasDerivAt (f1 (↑j) (ix s i ↑j) (de (↑j) 3)) (g j t) t -/ exact a j t]
  --> ⊢ (tp fun j => if j = e then if j = e then f1 (↑j) (ix s i ↑j) 1 else g j else if j = e then g j else f1 (↑j) (ix s i ↑j) (de (↑j) 3)) = …
  congr 1;funext j;/-> j : Fin 3  ⊢ (if j = e then … else …) = f1 (↑j) (ix s i ↑j) (de ↑j ↑e) -/ by_cases h:j=e <;> simp [h,de,Fin.val_inj,j.2.ne]
lemma bsG (s i j e f) {a b} (ha:0≤a) (hb:0≤b) (c z):BB (mT (T.gr ha c) (bs s i e)) (mT (T.gr hb z) (bs s j f))=∏d:Fin 3,I2 d (ix s i d) (de d e) (ix s j d) (de d f) a (c d) b (z d) := by
  simp only [I2e _ _ _ _ _ ha hb]; rw [←tpI,Be];/-> ⊢ ∫ (x : X), ↑((mT ⋯) (bs s i e)) x * ↑((mT ⋯) (bs s j f)) x = ∫ (x : X), tp (fun x t => rexp (-a * (t - c x) ^ 2) * f1 (↑x) (ix s i ↑x) (de (↑x) e) t * (rexp (-b * (t - z x) ^ 2) * f1 (↑x) (ix s j ↑x) (de (↑x) f) t)) x -/ simp only [mTe,bs,tp,prod_mul_distrib,rr,mul_sum,exp_sum]
lemma m00 (u):mT (T.gr le_rfl 0) u=u := by ext;/-> x✝ : X  ⊢ ↑((mT ⋯) u) x✝ = ↑u x✝ -/ simp
lemma B0e (s i j e f):BB (bs s i e) (bs s j f)=B0 s i j e f := by
  simpa only [m00,B0,T0,prod_range,Pi.zero_apply] using bsG s i j e f le_rfl le_rfl 0 0
lemma va0 (w:Fin 27):0≤va w := (vv w w.2).1
lemma Vme (u):mT VT u=∑w:Fin 27,vc w•∑n∈range 3,∑m∈range 2,mT (T.gr (va0 w) (nu n m)) u := by
  ext x;simp only [mTe,Submodule.coe_sum,Submodule.coe_smul,Finset.sum_apply,Pi.smul_apply,smul_eq_mul,SN,Vg,sum_mul,mul_sum,sum_range (n:=27),mul_assoc]
  --> x : X
  --> ⊢ ∑ x_1 ∈ range 3, ∑ x_2 ∈ range 2, ∑ x_3, vc ↑x_3 * (rexp (-va ↑x_3 * rr (nu x_1 x_2) x) * ↑u x) = ∑ x_1, ∑ x_2 ∈ range 3, ∑ i ∈ range 2, vc ↑x_1 * (rexp (-va ↑x_1 * rr (nu x_2 i) x) * ↑u x)
  simp only [sum_comm (t:=(univ:Finset (Fin 27)))]
lemma sr3 (f:ℕ→ℝ):∑i∈range 3,f i=f 0+f 1+f 2 := by simp [sum_range_succ]
lemma sr2 (f:ℕ→ℝ):∑i∈range 2,f i=f 0+f 1 := by simp [sum_range_succ]
lemma B1e (s i j f):BB (mT VT (bs s i 3)) (bs s j f)=B1 s i j f := by
  rw [Vme,←m00 (bs s j f),B1,sum_range];bl;refine sum_congr rfl fun w _=>?_
  --> w : Fin 27;  x✝ : w ∈ univ
  --> ⊢ vc ↑w * ∑ x ∈ range 3, ∑ d ∈ range 2, (BB ((mT ⋯) (bs s i 3))) ((mT ⋯) (bs s j f)) = vc ↑w * ((∑ c ∈ range 3, T1 0 (ix s i 0) (ix s j 0) (de 0 f) (↑w) c * T1 1 (ix s i 1) (ix s j 1) (de 1 f) (↑w) c) * ∑ c ∈ range 2, T1 2 (ix s i 2) (ix s j 2) (de 2 f) (↑w) c)
  simp only [bsG _ _ _ _ _ (va0 w) le_rfl,sr3,sr2,Fin.prod_univ_three,T1];simp [nu,de,-mul_eq_mul_left_iff];ring
lemma tri (g:ℕ→ℕ→ℝ) (h:∀a b:Fin 27,g a b=g b a):∑a:Fin 27,∑b:Fin 27,g a b=∑p∈range 378,(if p%14=0 then 1 else 2)*g (p/14) (w2 p) := by
  obtain ⟨S,e⟩:∃S:Fin 27→ℝ,∀k,S k=∑a:Fin 27,g a (a+k:Fin 27) := ⟨_,fun _=>rfl⟩
  have s (k):S k=S (-k) := by rw [e,e];/-> ⊢ ∑ a, g ↑a ↑(a + k) = ∑ a, g ↑a ↑(a + -k) -/ exact Fintype.sum_equiv (.addRight k) _ _ fun a=>by simpa using h a (a+k)
  trans ∑k,S k
  --> ⊢ ∑ a, ∑ b, g ↑a ↑b = ∑ k, S k
  · simp only [e];symm;rw [sum_comm];/-> ⊢ ∑ y, ∑ x, g ↑y ↑(y + x) = ∑ a, ∑ b, g ↑a ↑b -/ exact sum_congr rfl fun a _=>Fintype.sum_equiv (.addLeft a) _ _ fun _=>rfl
  --> ⊢ ∑ k, S k = ∑ p ∈ range 378, (if p % 14 = 0 then 1 else 2) * g (p / 14) (w2 p)
  trans ∑k:Fin 14,(if k.1=0 then 1 else 2)*S ⟨k,by omega⟩
  --> ⊢ ∑ k, S k = ∑ k, (if ↑k = 0 then 1 else 2) * S ⟨↑k, ⋯⟩
  · rw [sum_congr rfl (g:=fun k=>S (if k<14 then k else -k)) fun k _=>by split_ifs;rfl;/-> k : Fin 27;  x✝ : k ∈ univ;  h✝ : ¬k < 14  ⊢ S k = S (-k) -/ exact s k]
    --> ⊢ ∑ k, S (if k < 14 then k else -k) = ∑ k, (if ↑k = 0 then 1 else 2) * S ⟨↑k, ⋯⟩
    simp [Fin.sum_univ_succ,Fin.neg_def];/-> ⊢ S 1 + (S 2 + (S 3 + (S 4 + (S 5 + (S 6 + (S 7 + (S 8 + (S 9 + (S 10 + (S 11 + (S 12 + (S 13 + (S 13 + (S 12 + (S 11 + (S 10 + (S 9 + (S 8 + (S 7 + (S 6 + (S 5 + (S 4 + (S 3 + (S 2 + S 1)))))))))))))))))))))))) = 2 * S 1 + (2 * S 2 + (2 * S 3 + (2 * S 4 + (2 * S 5 + (2 * S 6 + (2 * S 7 + (2 * S 8 + (2 * S 9 + (2 * S 10 + (2 * S 11 + (2 * S 12 + 2 * S 13))))))))))) -/ ring
  --> ⊢ ∑ k, (if ↑k = 0 then 1 else 2) * S ⟨↑k, ⋯⟩ = …
  simp only [e,mul_sum];rw [sum_comm,←Fintype.sum_prod_type',sum_range]
  --> ⊢ ∑ x, (if ↑x.2 = 0 then 1 else 2) * g ↑x.1 ↑(x.1 + ⟨↑x.2, ⋯⟩) = ∑ i, (if ↑i % 14 = 0 then 1 else 2) * g (↑i / 14) (w2 ↑i)
  refine Fintype.sum_equiv (finProdFinEquiv (m:=27) (n:=14)) _ _ fun ⟨a,k⟩=>?_
  --> x✝ : Fin 27 × Fin 14;  a : Fin 27;  k : Fin 14
  --> ⊢ (if ↑(a, k).2 = 0 then 1 else 2) * g ↑(a, k).1 ↑((a, k).1 + ⟨↑(a, k).2, ⋯⟩) = (if ↑(finProdFinEquiv (a, k)) % 14 = 0 then 1 else 2) * g (↑(finProdFinEquiv (a, k)) / 14) (w2 ↑(finProdFinEquiv (a, k)))
  have x:(k.1+14*a)/14=a := by omega
  have y:(k.1+14*a)%14=k := by omega
  simp only [finProdFinEquiv_apply_val,w2,x,y,Fin.val_add]
lemma B2e (s i j):BB (mT VT (bs s i 3)) (mT VT (bs s j 3))=B2 s i j := by
  have sy (d u v) {a b} (ha:0≤a) (hb:0≤b) (c z):I2 d u 0 v 0 a c b z=I2 d u 0 v 0 b z a c∧I2 d u 0 v 0 a c b z=I2 d v 0 u 0 a c b z := by
    simp only [I2e _ _ _ _ _ ha hb,I2e _ _ _ _ _ hb ha];/-> ⊢ ∫ (t : ℝ), rexp (-a * (t - c) ^ 2) * f1 d u 0 t * (rexp (-b * (t - z) ^ 2) * f1 d v 0 t) = ∫ (t : ℝ), rexp (-b * (t - z) ^ 2) * f1 d u 0 t * (rexp (-a * (t - c) ^ 2) * f1 d v 0 t) ∧ ∫ (t : ℝ), rexp (-a * (t - c) ^ 2) * f1 d u 0 t * (rexp (-b * (t - z) ^ 2) * f1 d v 0 t) = ∫ (t : ℝ), rexp (-a * (t - c) ^ 2) * f1 d v 0 t * (rexp (-b * (t - z) ^ 2) * f1 d u 0 t) -/ constructor <;> (congr 1;ext;ring)
  let J (w v d c e:ℕ):=I2 d (ix s i d) 0 (ix s j d) 0 (va w) (nc d c) (va v) (nc d e)
  refine Eq.trans ?_ ((tri (fun w v=>vc w*vc v*(∑c∈range 3,∑e∈range 3,J w v 0 c e*J w v 1 c e)*∑c∈range 2,∑e∈range 2,J w v 2 c e) fun a b=>?_).trans (sum_congr rfl fun p m=>?_))
  --> ⊢ … = ∑ a, ∑ b, (vc ↑a * vc ↑b * ∑ c ∈ range 3, ∑ e ∈ range 3, J (↑a) (↑b) 0 c e * J (↑a) (↑b) 1 c e) * ∑ c ∈ range 2, ∑ e ∈ range 2, J (↑a) (↑b) 2 c e
  · rw [Vme,Vme,map_sum BB,LinearMap.sum_apply];refine sum_congr rfl fun w _=>?_
    --> w : Fin 27;  x✝ : w ∈ univ
    --> ⊢ (BB (vc ↑w • ∑ n ∈ range 3, ∑ m ∈ range 2, (mT ⋯) (bs s i 3))) (∑ w, vc ↑w • ∑ n ∈ range 3, ∑ m ∈ range 2, (mT ⋯) (bs s j 3)) = ∑ b, (vc ↑w * vc ↑b * ∑ c ∈ range 3, ∑ e ∈ range 3, J (↑w) (↑b) 0 c e * J (↑w) (↑b) 1 c e) * ∑ c ∈ range 2, ∑ e ∈ range 2, J (↑w) (↑b) 2 c e
    rw [map_sum];refine sum_congr rfl fun v _=>?_
    --> v : Fin 27;  x✝ : v ∈ univ
    --> ⊢ … (vc ↑v • …) = (vc ↑w * vc ↑v * ∑ c ∈ range 3, ∑ e ∈ range 3, J (↑w) (↑v) 0 c e * J (↑w) (↑v) 1 c e) * ∑ c ∈ range 2, ∑ e ∈ range 2, J (↑w) (↑v) 2 c e
    bl;simp only [bsG _ _ _ _ _ (va0 w) (va0 v),sr3,sr2,Fin.prod_univ_three,J];simp [nu,de];ring
  --> a b : Fin 27
  --> ⊢ (vc ↑a * vc ↑b * ∑ c ∈ range 3, ∑ e ∈ range 3, J (↑a) (↑b) 0 c e * J (↑a) (↑b) 1 c e) * ∑ c ∈ range 2, ∑ e ∈ range 2, J (↑a) (↑b) 2 c e = (vc ↑b * vc ↑a * ∑ c ∈ range 3, ∑ e ∈ range 3, J (↑b) (↑a) 0 c e * J (↑b) (↑a) 1 c e) * ∑ c ∈ range 2, ∑ e ∈ range 2, J (↑b) (↑a) 2 c e
  · simp only [J,fun d u v c z=>(sy d u v (va0 a) (va0 b) c z).1,sr3,sr2];ring
  --> p : ℕ;  m : p ∈ range 378
  --> ⊢ (if p % 14 = 0 then 1 else 2) * ((vc (p / 14) * vc (w2 p) * ∑ c ∈ range 3, ∑ e ∈ range 3, J (p / 14) (w2 p) 0 c e * J (p / 14) (w2 p) 1 c e) * ∑ c ∈ range 2, ∑ e ∈ range 2, J (p / 14) (w2 p) 2 c e) = XY (bq s i) (bq s j) p * TZ (bz s i) (bz s j) p
  rw [mem_range] at m
  --> m : p < 378
  have this (c e):(if uy (bq s j)≤uy (bq s i) then TY (uy (bq s i)) (uy (bq s j)) p c e else TY (uy (bq s j)) (uy (bq s i)) p c e)=J (p/14) (w2 p) 1 c e := by
    unfold TY;split_ifs;rfl;exact (sy _ _ _ (vv _ (by omega)).1 (vv _ (Nat.mod_lt _ (by simp))).1 _ _).2;/-> h✝¹ : ¬uy (bq s j) ≤ uy (bq s i);  h✝ : ¬uy (bq s i) ≤ uy (bq s j)  ⊢ 0 = J (p / 14) (w2 p) 1 c e -/ omega
  simp only [XY,this,TZ,TX,T2,J];simp [ix];split_ifs <;> ring
def bb (s i:ℕ) := bs s i 3
lemma H0e (s i j):H0 s i j=BB (bb s i) (bb s j) := (B0e ..).symm
lemma H1e (s i j):H1 s i j=BB (bb s i) (Hm (bb s j)) := by
  simp only [Hme,bb,bsd];bl;simp only [←mTs,B1e,B0e,H1,H0,sum_range];/-> ⊢ -tau * ∑ i_1, B0 s i j 3 ↑i_1 - B1 s i j 3 + 0.64 * B0 s i j 3 3 = -tau * ∑ i_1, B0 s i j 3 ↑i_1 + -1 * B1 s i j 3 + 0.64 * B0 s i j 3 3 -/ ring
lemma H2e (s i j):H2 s i j=BB (Hm (bb s i)) (Hm (bb s j)) := by
  have this (i j) (h:j≤ i):H2t s i j=BB (Hm (bb s i)) (Hm (bb s j)) := by
    have a (e f):B0 s j i e f=B0 s i j f e := by rw [←B0e,Bc,B0e]
    simp only [Hme,bb,bsd];bl;simp only [B2e,Bc (bs _ _ _) (mT VT _),B1e,B0e,H2t,if_pos h,H1,H0,a,sum_range,Fin.sum_univ_three];ring
  rw [H2];split_ifs with h;exact this _ _ h;/-> h : ¬j ≤ i  ⊢ H2t s j i = (BB (Hm (bb s i))) (Hm (bb s j)) -/ rw [this _ _ (by omega),Bc]
def orb (j:ℕ):DS := ∑a∈range (ln j),(P1 j a•bb (cl j) (ob j a)+P2 j a•Hm (bb (cl j) (ob j a)))
def fv (s j:ℕ):DS := if j<M then if cl j=s then orb j else 0 else bb s (j-M)
lemma fve (u s j):BB u (fv s j)=if j<M then if cl j=s then ∑a∈range (ln j),(P1 j a*BB u (bb s (ob j a))+P2 j a*BB u (Hm (bb s (ob j a)))) else 0 else BB u (bb s (j-M)) := by
  unfold fv orb;split_ifs with a b; (rw [b];bl);simp;/-> a : ¬j < M  ⊢ (BB u) (bb s (j - M)) = (BB u) (bb s (j - M)) -/ rfl
lemma fbe (s j i):fb s j i=BB (fv s j) (bb s i) := by rw [Bc,fve];/-> ⊢ fb s j i = if j < M then if cl j = s then ∑ a ∈ range (ln j), (P1 j a * (BB (bb s i)) (bb s (ob j a)) + P2 j a * (BB (bb s i)) (Hm (bb s (ob j a)))) else 0 else (BB (bb s i)) (bb s (j - M)) -/ simp only [fb,H0e,H1e]
lemma fhe (s j i):fh s j i=BB (fv s j) (Hm (bb s i)) := by rw [Bc,fve];/-> ⊢ fh s j i = if j < M then if cl j = s then ∑ a ∈ range (ln j), (P1 j a * (BB (Hm (bb s i))) (bb s (ob j a)) + P2 j a * (BB (Hm (bb s i))) (Hm (bb s (ob j a)))) else 0 else (BB (Hm (bb s i))) (bb s (j - M)) -/ simp only [fh,H2e,H1e,Bc (bb _ _) (Hm _)]
lemma ffe (s i j):ff s i j=BB (fv s i) (fv s j) := by rw [fve];/-> ⊢ ff s i j = if j < M then if cl j = s then ∑ a ∈ range (ln j), (P1 j a * (BB (fv s i)) (bb s (ob j a)) + P2 j a * (BB (fv s i)) (Hm (bb s (ob j a)))) else 0 else (BB (fv s i)) (bb s (j - M)) -/ simp only [ff,fbe,fhe]

end Z
end
noncomputable section
namespace Z
open MeasureTheory Finset Numerics
open Real hiding sqrt
set_option maxHeartbeats 400000
set_option autoImplicit false
variable [Fact Facts]
lemma HPc (n k):(HP n).coeff k=hc n k := by
  have z (n k) (h:n<k):hc n k=0 := by rw [hc];simp [h];/-> ⊢ n = 0 → ¬k = 0 -/ omega
  induction n generalizing k with
  --> ⊢ (HP 0).coeff k = hc 0 k
  | zero => rw [hc];/-> ⊢ (HP 0).coeff k = if 0 = 0 then ↑(if k = 0 then 1 else 0) else if 0 < k then 0 else (2 * om * if k = 0 then 0 else hc (0 - 1) (k - 1)) - hc (0 - 1) (k + 1) * (↑k + 1) -/ simp [HP,Polynomial.coeff_one]
  | succ n h =>
    --> h : ∀ (k : ℕ), (HP n).coeff k = hc n k  ⊢ (HP (n + 1)).coeff k = hc (n + 1) k
    rw [hc,HP,Polynomial.coeff_sub,Polynomial.coeff_C_mul,Polynomial.coeff_derivative]
    --> ⊢ 2 * om * (PX * HP n).coeff k - (HP n).coeff (k + 1) * (↑k + 1) = if n + 1 = 0 then ↑(if k = 0 then 1 else 0) else if n + 1 < k then 0 else (2 * om * if k = 0 then 0 else hc (n + 1 - 1) (k - 1)) - hc (n + 1 - 1) (k + 1) * (↑k + 1)
    cases k <;> simp [h]
    --> ⊢ n < n✝ → 2 * om * hc n n✝ - hc n (n✝ + 1 + 1) * (↑n✝ + 1 + 1) = 0
    intro _;/-> a✝ : n < n✝ -/ simp (disch:=omega) [z]
lemma f1h (d) (h:d<3) (u) (k:u<NN) (t):f1 d u 0 t=he u t*exp (-(b0/2)*t^2) := by
  obtain ⟨a,b,c,e,f,g⟩:=F_herm d h u k
  --> a : nt d u = 1;  b : fp d u 0 = u;  c : pa u = ab;  e : pb u = 0;  f : dg u = u
  --> g : ∀ k < u + 1, pc u k = hc u k
  have:PP u=HP u := by
    ext j;rw [PPc,HPc,c0,f,e];split_ifs with l
    --> j : ℕ;  l : j ≤ u  ⊢ pc u j * rexp (-0 ^ 2 / (4 * pa u)) = hc u j
    · simp [g j (by omega)]
    --> j : ℕ;  l : ¬j ≤ u  ⊢ 0 = hc u j
    rw [hc];simp [not_le.1 l];/-> ⊢ u = 0 → ¬j = 0 -/ grind
  simp only [f1,a,sum_range_one,b,c,e,PM,if_true,this,he,pg,mul_assoc,←exp_add,b0];congr 2;/-> ⊢ -ab * t ^ 2 + 0 * t = -(om / 2) * t ^ 2 + 0 * t + -((2 * ab - om) / 2) * t ^ 2 -/ ring
lemma FwS (s) (h:s<4) (u:DS) (j) (k:j∈range (nF s)):0≤Fw s j*BB (fv s j) u^2 := mul_nonneg ((F_Fw s h).2 j (mem_range.1 k)) (sq_nonneg _)
lemma sum_le_sum_of_injOn {α β} [DecidableEq β] {s:Finset α} {t:Finset β} {f:α→ℝ} {g:β→ℝ} (e:α→β) (a:Set.InjOn e s) (b:s.image e⊆t) (c:∀i∈s,f i≤g (e i)) (d:∀i∈t,i∉s.image e→0≤g i):∑i∈s,f i≤∑i∈t,g i := (sum_le_sum c).trans ((sum_image a).ge.trans (sum_le_sum_of_subset_of_nonneg b d))
lemma base2 (u:DS):0≤BB u (Hm u)+∑s∈range 4,∑j∈range (nF s),Fw s j*BB (fv s j) u^2 := by
  refine (base (dD u)).trans (add_le_add (Hq u).ge ?_)
  --> ⊢ t0 * ∑ n ∈ LS, lw n * ip (hb n) ↑u ^ 2 ≤ ∑ s ∈ range 4, ∑ j ∈ range (nF s), Fw s j * (BB (fv s j)) u ^ 2
  have F (n) (h:n∈LS):=have k:=(mLS n).1 h;(F_F (n 0) (by omega) (n 1) (by omega) (n 2) (by omega)).resolve_left (by omega)
  --> F : ∀ n ∈ LS, Fs (n 0) (n 1) (n 2) < 4 ∧ M + Fj (n 0) (n 1) (n 2) < nF (Fs (n 0) (n 1) (n 2)) ∧ ix (Fs (n 0) (n 1) (n 2)) (Fj (n 0) (n 1) (n 2)) 0 = n 0 ∧ ix (Fs (n 0) (n 1) (n 2)) (Fj (n 0) (n 1) (n 2)) 1 = n 1 ∧ ix (Fs (n 0) (n 1) (n 2)) (Fj (n 0) (n 1) (n 2)) 2 = n 2 ∧ t0 * (2 * om * (↑NN - ↑(n 0 + n 1 + n 2)) / (hn (n 0) * hn (n 1) * hn (n 2))) ≤ Fw (Fs (n 0) (n 1) (n 2)) (M + Fj (n 0) (n 1) (n 2))
  rw [mul_sum,sum_sigma']
  --> ⊢ ∑ i ∈ LS, t0 * (lw i * ip (hb i) ↑u ^ 2) ≤ ∑ x ∈ (range 4).sigma fun s => range (nF s), Fw x.fst x.snd * (BB (fv x.fst x.snd)) u ^ 2
  refine sum_le_sum_of_injOn (fun n=>⟨Fs (n 0) (n 1) (n 2),M+Fj (n 0) (n 1) (n 2)⟩) (fun n h m k e=>?_) (image_subset_iff.2 fun n h=>by simp [(F n h).1,(F n h).2.1]) (fun n h=>?_) fun p h _=>FwS _ (mem_range.1 (mem_sigma.1 h).1) _ _ (mem_sigma.1 h).2
  --> n : N3;  h : n ∈ ↑LS;  m : N3;  k : m ∈ ↑LS
  --> e : (fun n => ⟨Fs (n 0) (n 1) (n 2), M + Fj (n 0) (n 1) (n 2)⟩) n = (fun n => ⟨Fs (n 0) (n 1) (n 2), M + Fj (n 0) (n 1) (n 2)⟩) m
  --> ⊢ n = m
  · obtain ⟨-,-,a,b,c,-⟩:=F n h;obtain ⟨-,-,a',b',c',-⟩:=F m k
    --> a : ix (Fs (n 0) (n 1) (n 2)) (Fj (n 0) (n 1) (n 2)) 0 = n 0
    --> b : ix (Fs (n 0) (n 1) (n 2)) (Fj (n 0) (n 1) (n 2)) 1 = n 1
    --> c : ix (Fs (n 0) (n 1) (n 2)) (Fj (n 0) (n 1) (n 2)) 2 = n 2
    --> a' : ix (Fs (m 0) (m 1) (m 2)) (Fj (m 0) (m 1) (m 2)) 0 = m 0
    --> b' : ix (Fs (m 0) (m 1) (m 2)) (Fj (m 0) (m 1) (m 2)) 1 = m 1
    --> c' : ix (Fs (m 0) (m 1) (m 2)) (Fj (m 0) (m 1) (m 2)) 2 = m 2
    simp at e;rw [e.1,e.2] at a b c;ext i;/-> a : ix (Fs (m 0) (m 1) (m 2)) (Fj (m 0) (m 1) (m 2)) 0 = n 0;  b : ix (Fs (m 0) (m 1) (m 2)) (Fj (m 0) (m 1) (m 2)) 1 = n 1;  c : ix (Fs (m 0) (m 1) (m 2)) (Fj (m 0) (m 1) (m 2)) 2 = n 2;  e : Fs (n 0) (n 1) (n 2) = Fs (m 0) (m 1) (m 2) ∧ Fj (n 0) (n 1) (n 2) = Fj (m 0) (m 1) (m 2);  i : Fin 3  ⊢ n i = m i -/ fin_cases i <;> simp <;> omega
  --> n : N3;  h : n ∈ LS
  --> ⊢ t0 * (lw n * ip (hb n) ↑u ^ 2) ≤ Fw ⟨Fs (n 0) (n 1) (n 2), M + Fj (n 0) (n 1) (n 2)⟩.fst ⟨Fs (n 0) (n 1) (n 2), M + Fj (n 0) (n 1) (n 2)⟩.snd * (BB (fv ⟨Fs (n 0) (n 1) (n 2), M + Fj (n 0) (n 1) (n 2)⟩.fst ⟨Fs (n 0) (n 1) (n 2), M + Fj (n 0) (n 1) (n 2)⟩.snd)) u ^ 2
  obtain ⟨-,-,a,b,c,d⟩:=F n h
  --> a : ix (Fs (n 0) (n 1) (n 2)) (Fj (n 0) (n 1) (n 2)) 0 = n 0
  --> b : ix (Fs (n 0) (n 1) (n 2)) (Fj (n 0) (n 1) (n 2)) 1 = n 1
  --> c : ix (Fs (n 0) (n 1) (n 2)) (Fj (n 0) (n 1) (n 2)) 2 = n 2
  --> d : t0 * (2 * om * (↑NN - ↑(n 0 + n 1 + n 2)) / (hn (n 0) * hn (n 1) * hn (n 2))) ≤ Fw (Fs (n 0) (n 1) (n 2)) (M + Fj (n 0) (n 1) (n 2))
  rw [mLS] at h
  --> h : n 0 + n 1 + n 2 < NN
  have:(fv (Fs (n 0) (n 1) (n 2)) (M+Fj (n 0) (n 1) (n 2))).1=hb n := by
    ext x;simp only [hb,rr,mul_sum,exp_sum];simp (disch:=omega) [fv,bb,bs,h3,tp,Fin.prod_univ_three,a,b,c,de,f1h];/-> x : X  ⊢ he (n 0) (x 0) * rexp (-(b0 / 2 * x 0 ^ 2)) * (he (n 1) (x 1) * rexp (-(b0 / 2 * x 1 ^ 2))) * (he (n 2) (x 2) * rexp (-(b0 / 2 * x 2 ^ 2))) = he (n 0) (x 0) * he (n 1) (x 1) * he (n 2) (x 2) * (rexp (-(b0 / 2 * x 0 ^ 2)) * rexp (-(b0 / 2 * x 1 ^ 2)) * rexp (-(b0 / 2 * x 2 ^ 2))) -/ ring
  dsimp only;rw [Be,this,←mul_assoc];/-> ⊢ t0 * lw n * ip (hb n) ↑u ^ 2 ≤ Fw (Fs (n 0) (n 1) (n 2)) (M + Fj (n 0) (n 1) (n 2)) * (∫ (x : X), hb n x * ↑u x) ^ 2 -/ exact mul_le_mul_of_nonneg_right (show t0*lw n≤_ from le_trans (le_of_eq (by simp [n3,lw,Fin.sum_univ_three,Fin.prod_univ_three])) d) (sq_nonneg _)
def sg (d i:Fin 3):ℝ := if i=d then -1 else 1
def rf (d:Fin 3):X→L[ℝ]X := .pi fun i=>sg d i•.proj i
lemma rfe (d x i):rf d x i=sg d i*x i := rfl
lemma rff (d x):rf d (rf d x)=x := by ext i;simp only [rfe,sg];/-> i : Fin 3  ⊢ (if i = d then -1 else 1) * ((if i = d then -1 else 1) * x i) = x i -/ split_ifs <;> ring
lemma rfr (d c x):rr c (rf d x)=rr (rf d c) x := sum_congr rfl fun i _=>by simp only [rfe,sg];/-> ⊢ ((if i = d then -1 else 1) * x i - c i) ^ 2 = (x i - (if i = d then -1 else 1) * c i) ^ 2 -/ split_ifs <;> ring
def rH (d:Fin 3):X≃ₜX := ⟨⟨rf d,rf d,rff d,rff d⟩,(rf d).continuous,(rf d).continuous⟩
lemma rfT {f} (h:T f) (d):T fun x=>f (rf d x) := by
  induction h with
  --> c : ℝ  ⊢ T fun x => (fun x => c) ((rf d) x)
  | const c => exact .const c
  --> i : Fin 3  ⊢ T fun x => (fun x => x i) ((rf d) x)
  | co i => exact (T.const _).mul (.co i)
  --> a✝¹ : T f✝;  a✝ : T g✝;  a : T fun x => f✝ ((rf d) x);  b : T fun x => g✝ ((rf d) x)
  --> ⊢ T fun x => (fun x => f✝ x + g✝ x) ((rf d) x)
  | add _ _ a b => exact a.add b
  --> a✝¹ : T f✝;  a✝ : T g✝;  a : T fun x => f✝ ((rf d) x);  b : T fun x => g✝ ((rf d) x)
  --> ⊢ T fun x => (fun x => f✝ x * g✝ x) ((rf d) x)
  | mul _ _ a b => exact a.mul b
  --> a c : ℝ;  i : Fin 3;  h : 0 ≤ a  ⊢ T fun x => (fun x => rexp (-a * (x i - c) ^ 2)) ((rf d) x)
  | ga a c i h => exact (T.ga a (sg d i*c) i h).to fun x=>by simp only [rfe,sg];/-> x : X  ⊢ rexp (-a * (x i - (if i = d then -1 else 1) * c) ^ 2) = rexp (-a * ((if i = d then -1 else 1) * x i - c) ^ 2) -/ split_ifs <;> ring_nf
  --> c : X;  e : ℝ;  h : 0 < e  ⊢ T fun x => (fun x => iq e (rr c x)) ((rf d) x)
  | q c e h => simp only [rfr];/-> ⊢ T fun x => iq e (rr ((rf d) c) x) -/ exact .q _ e h
  --> a : ContDiff ℝ (↑⊤) f✝;  b : HasCompactSupport f✝  ⊢ T fun x => f✝ ((rf d) x)
  | cp a b => exact .cp (a.comp (rf d).contDiff) (b.comp_homeomorph (rH d))
def Rf (d:Fin 3):DS→ₗ[ℝ]DS where
  toFun u := ⟨fun x=>u.1 (rf d x),Filter.Eventually.mono (dD u) fun a h=>by simpa only [rfr,map_zero] using rfT h d⟩
  map_add' _ _ := rfl
  map_smul' _ _ := rfl
lemma Rfe (d u):(Rf d u).1=fun x=>u.1 (rf d x) := rfl
lemma RfB (d u v):BB (Rf d u) (Rf d v)=BB u v := by
  have:MeasurePreserving (rf d) := volume_preserving_pi (f:=fun i t=>sg d i*t) fun i=>by
    --> i : Fin 3  ⊢ MeasurePreserving (fun t => sg d i * t) volume volume
    unfold sg;split_ifs
    --> h✝ : i = d  ⊢ MeasurePreserving (fun t => -1 * t) volume volume
    · simpa using Measure.measurePreserving_neg (volume:Measure ℝ)
    --> h✝ : ¬i = d  ⊢ MeasurePreserving (fun t => 1 * t) volume volume
    simp only [one_mul];/-> ⊢ MeasurePreserving (fun t => t) volume volume -/ exact .id _
  exact this.integral_comp (rH d).measurableEmbedding fun x=>u.1 x*v.1 x
lemma Rfd (d i u):dL i (Rf d u)=sg d i•Rf d (dL i u) := by
  refine Subtype.ext (Hd.eq fun x=>?_)
  --> x : X  ⊢ ∃ L, HasFDerivAt (↑((Rf d) u)) L x ∧ L (Pi.single i 1) = ↑(sg d i • (Rf d) ((dL i) u)) x
  obtain ⟨L,a,b⟩:=(dD u).t.hd i (rf d x)
  --> L : X →L[ℝ] ℝ;  a : HasFDerivAt (↑u) L ((rf d) x);  b : L (Pi.single i 1) = pd i (↑u) ((rf d) x)
  have:rf d (Pi.single i 1)=sg d i•(Pi.single i 1:X) := by ext j;/-> j : Fin 3  ⊢ (rf d) (Pi.single i 1) j = (sg d i • Pi.single i 1) j -/ by_cases h:j=i <;> simp [rfe,h]
  exact ⟨_,a.comp x (rf d).hasFDerivAt,by simp [this,b,Rfe,dLe]⟩
lemma RfH (d) (h:d≠0) (u):Rf d (Hm u)=Hm (Rf d u) := by
  have:Rf d (mT VT u)=mT VT (Rf d u) := by
    ext x;simp only [Rfe,mTe,SN,rfr,sr3,sr2];congr 1
    --> x : X
    --> ⊢ Vg (rr ((rf d) (nu 0 0)) x) + Vg (rr ((rf d) (nu 0 1)) x) + (Vg (rr ((rf d) (nu 1 0)) x) + Vg (rr ((rf d) (nu 1 1)) x)) + (Vg (rr ((rf d) (nu 2 0)) x) + Vg (rr ((rf d) (nu 2 1)) x)) = Vg (rr (nu 0 0) x) + Vg (rr (nu 0 1) x) + (Vg (rr (nu 1 0) x) + Vg (rr (nu 1 1) x)) + (Vg (rr (nu 2 0) x) + Vg (rr (nu 2 1) x))
    obtain rfl|rfl:d=1∨d=2 := by omega
    --> ⊢ Vg (rr ((rf 1) (nu 0 0)) x) + Vg (rr ((rf 1) (nu 0 1)) x) + (Vg (rr ((rf 1) (nu 1 0)) x) + Vg (rr ((rf 1) (nu 1 1)) x)) + (Vg (rr ((rf 1) (nu 2 0)) x) + Vg (rr ((rf 1) (nu 2 1)) x)) = …
    all_goals simp [rr,Fin.sum_univ_three,rfe,sg,nu,nc];ring
  have s (i):sg d i*sg d i=1 := by unfold sg;/-> ⊢ ((if i = d then -1 else 1) * if i = d then -1 else 1) = 1 -/ split_ifs <;> simp
  simp only [Hme,Rfd,map_add,map_smul,map_sum,this,smul_smul,s,one_smul]
def CS (s:ℕ):Submodule ℝ DS := ⨅d≠(0:Fin 3),Module.End.eigenspace (Rf d) ((-1)^(s/d.1))
lemma mCS (s u):u∈CS s↔∀d≠0,Rf d u=(-1:ℝ)^(s/d.1)•u := by simp [CS]
lemma CSH {s u} (h:u∈CS s):Hm u∈CS s := by rw [mCS] at *;intro d k;/-> h : ∀ (d : Fin 3), d ≠ 0 → (Rf d) u = (-1) ^ (s / ↑d) • u;  d : Fin 3;  k : d ≠ 0  ⊢ (Rf d) (Hm u) = (-1) ^ (s / ↑d) • Hm u -/ rw [RfH d k,h d k,map_smul]
lemma CSo {s t u v} (a:s<4) (b:t<4) (n:s≠t) (h:u∈CS s) (k:v∈CS t):BB u v=0 := by
  rw [mCS] at *
  --> h : ∀ (d : Fin 3), d ≠ 0 → (Rf d) u = (-1) ^ (s / ↑d) • u
  --> k : ∀ (d : Fin 3), d ≠ 0 → (Rf d) v = (-1) ^ (t / ↑d) • v
  have this (d:Fin 3) (e:d≠0):(-1)^(t/d.1)*((-1)^(s/d.1)*BB u v)=BB u v := by have:=RfB d u v;rw [h d e,k d e] at this;revert this;bl;/-> ⊢ … → (-1) ^ (t / ↑d) * ((-1) ^ (s / ↑d) * (BB u) v) = (BB u) v -/ exact id
  have p:=this 1 (by simp);have q:=this 2 (by simp)
  --> p : (-1) ^ (t / ↑1) * ((-1) ^ (s / ↑1) * (BB u) v) = (BB u) v
  --> q : (-1) ^ (t / ↑2) * ((-1) ^ (s / ↑2) * (BB u) v) = (BB u) v
  generalize BB u v=z at p q ⊢; clear h k this
  --> z : ℝ;  p : (-1) ^ (t / ↑1) * ((-1) ^ (s / ↑1) * z) = z
  --> q : (-1) ^ (t / ↑2) * ((-1) ^ (s / ↑2) * z) = z  ⊢ z = 0
  interval_cases s <;> interval_cases t <;> first|omega|(norm_num at p q;linarith)
lemma bbC {s i} (a:s<4) (b:i<nb s):bb s i∈CS s := (mCS ..).2 fun d n=>by
  --> ⊢ (Rf d) (bb s i) = (-1) ^ (s / ↑d) • bb s i
  have F:=(F_par s a i b d d.2).resolve_left (by simpa)
  --> F : ∀ e < nt (↑d) (ix s i ↑d), pa (fr (↑d) (ix s i ↑d) e) = pa (fp (↑d) (ix s i ↑d) e) ∧ pb (fr (↑d) (ix s i ↑d) e) = -pb (fp (↑d) (ix s i ↑d) e) ∧ dg (fr (↑d) (ix s i ↑d) e) = dg (fp (↑d) (ix s i ↑d) e) ∧ ∀ k < dg (fp (↑d) (ix s i ↑d) e) + 1, pc (fr (↑d) (ix s i ↑d) e) k * (-1) ^ k = (-1) ^ (s / ↑d) * pc (fp (↑d) (ix s i ↑d) e) k
  have this (t:ℝ):f1 d (ix s i d) 0 (-t)=(-1)^(s/d.1)*f1 d (ix s i d) 0 t := by
    rw [f1,f1,←sum_range_reflect,mul_sum];refine sum_congr rfl fun e m=>?_
    --> e : ℕ;  m : e ∈ range (nt (↑d) (ix s i ↑d))
    --> ⊢ pg (PM (fp (↑d) (ix s i ↑d) (nt (↑d) (ix s i ↑d) - 1 - e)) 0) (pa (fp (↑d) (ix s i ↑d) (nt (↑d) (ix s i ↑d) - 1 - e))) (pb (fp (↑d) (ix s i ↑d) (nt (↑d) (ix s i ↑d) - 1 - e))) (-t) = (-1) ^ (s / ↑d) * pg (PM (fp (↑d) (ix s i ↑d) e) 0) (pa (fp (↑d) (ix s i ↑d) e)) (pb (fp (↑d) (ix s i ↑d) e)) t
    obtain ⟨p,q,r,z⟩:=F e (mem_range.1 m);unfold fr at p q r z
    --> p : pa (fp (↑d) (ix s i ↑d) (nt (↑d) (ix s i ↑d) - 1 - e)) = pa (fp (↑d) (ix s i ↑d) e)
    --> q : pb (fp (↑d) (ix s i ↑d) (nt (↑d) (ix s i ↑d) - 1 - e)) = -pb (fp (↑d) (ix s i ↑d) e)
    --> r : dg (fp (↑d) (ix s i ↑d) (nt (↑d) (ix s i ↑d) - 1 - e)) = dg (fp (↑d) (ix s i ↑d) e)
    --> z : ∀ k < dg (fp (↑d) (ix s i ↑d) e) + 1, pc (fp (↑d) (ix s i ↑d) (nt (↑d) (ix s i ↑d) - 1 - e)) k * (-1) ^ k = (-1) ^ (s / ↑d) * pc (fp (↑d) (ix s i ↑d) e) k
    simp only [pg,PM,if_true,PP,Polynomial.eval_finset_sum,Polynomial.eval_monomial,c0,p,q,r,neg_sq,neg_mul_neg,sum_mul,mul_sum]
    refine sum_congr rfl fun k m=>?_
    --> k : ℕ;  m : k ∈ range (dg (fp (↑d) (ix s i ↑d) e) + 1)  ⊢ (long)
    have:=z k (mem_range.1 m);rw [neg_pow t];split_ifs
    --> this : pc (fp (↑d) (ix s i ↑d) (nt (↑d) (ix s i ↑d) - 1 - e)) k * (-1) ^ k = (-1) ^ (s / ↑d) * pc (fp (↑d) (ix s i ↑d) e) k
    --> h✝ : k ≤ dg (fp (↑d) (ix s i ↑d) e)
    --> ⊢ pc … k * rexp (-pb (fp (↑d) (ix s i ↑d) e) ^ 2 / (4 * pa (fp (↑d) (ix s i ↑d) e))) * ((-1) ^ k * t ^ k) * rexp (-pa (fp (↑d) (ix s i ↑d) e) * t ^ 2 + pb (fp (↑d) (ix s i ↑d) e) * t) = (-1) ^ (s / ↑d) * (pc (fp (↑d) (ix s i ↑d) e) k * rexp (-pb (fp (↑d) (ix s i ↑d) e) ^ 2 / (4 * pa (fp (↑d) (ix s i ↑d) e))) * t ^ k * rexp (-pa (fp (↑d) (ix s i ↑d) e) * t ^ 2 + pb (fp (↑d) (ix s i ↑d) e) * t))
    · simp only [←mul_assoc];rw [←this];/-> ⊢ … * (-1) ^ k * t ^ k * … = pc (fp (↑d) (ix s i ↑d) (nt (↑d) (ix s i ↑d) - 1 - e)) k * (-1) ^ k * … * t ^ k * … -/ ring
    --> this : pc (fp (↑d) (ix s i ↑d) (nt (↑d) (ix s i ↑d) - 1 - e)) k * (-1) ^ k = (-1) ^ (s / ↑d) * pc (fp (↑d) (ix s i ↑d) e) k
    --> h✝ : ¬k ≤ dg (fp (↑d) (ix s i ↑d) e)
    --> ⊢ 0 * ((-1) ^ k * t ^ k) * rexp (-pa (fp (↑d) (ix s i ↑d) e) * t ^ 2 + pb (fp (↑d) (ix s i ↑d) e) * t) = (-1) ^ (s / ↑d) * (0 * t ^ k * rexp (-pa (fp (↑d) (ix s i ↑d) e) * t ^ 2 + pb (fp (↑d) (ix s i ↑d) e) * t))
    simp
  ext x
  --> x : X  ⊢ ↑((Rf d) (bb s i)) x = ↑((-1) ^ (s / ↑d) • bb s i) x
  obtain rfl|rfl:d=1∨d=2 := by omega
  --> ⊢ ↑((Rf 1) (bb s i)) x = ↑((-1) ^ (s / ↑1) • bb s i) x
  all_goals simp at this;simp [Rfe,bb,bs,tp,Fin.prod_univ_three,rfe,sg,de,this];ring
lemma orbC {j} (h:j<M):orb j∈CS (cl j) := sum_mem fun a m=>
  have:=bbC (F_cl j h).1 ((F_cl j h).2 a (mem_range.1 m));add_mem (Submodule.smul_mem _ _ this) (Submodule.smul_mem _ _ (CSH this))
lemma dec (u:DS):∃v:ℕ→DS,(∀s,v s∈CS s)∧u=∑s∈range 4,v s := by
  have a (d u):Rf d (Rf d u)=u := by ext;/-> x✝ : X  ⊢ ↑((Rf d) ((Rf d) u)) x✝ = ↑u x✝ -/ simp [Rfe,rff]
  have b (u:DS):Rf 2 (Rf 1 u)=Rf 1 (Rf 2 u) := by ext;simp only [Rfe];refine congrArg u.1 (funext fun _=>?_);simp only [rfe];/-> x✝¹ : X;  x✝ : Fin 3  ⊢ sg 1 x✝ * (sg 2 x✝ * x✝¹ x✝) = sg 2 x✝ * (sg 1 x✝ * x✝¹ x✝) -/ ring
  refine ⟨fun s=>(1/4:ℝ)•(u+(-1:ℝ)^s•Rf 1 u+(-1:ℝ)^(s/2)•(Rf 2 u+(-1:ℝ)^s•Rf 1 (Rf 2 u))),fun s=>(mCS ..).2 fun d n=>?_,?_⟩
  --> s : ℕ;  d : Fin 3;  n : d ≠ 0
  --> ⊢ (Rf d) ((fun s => (1 / 4) • (u + (-1) ^ s • (Rf 1) u + (-1) ^ (s / 2) • ((Rf 2) u + (-1) ^ s • (Rf 1) ((Rf 2) u)))) s) = (-1) ^ (s / ↑d) • (fun s => (1 / 4) • (u + (-1) ^ s • (Rf 1) u + (-1) ^ (s / 2) • ((Rf 2) u + (-1) ^ s • (Rf 1) ((Rf 2) u)))) s
  · obtain rfl|rfl:d=1∨d=2 := by omega
    --> ⊢ (Rf 1) … = (-1) ^ (s / ↑1) • …
    all_goals rcases neg_one_pow_eq_or ℝ s with p|p <;> rcases neg_one_pow_eq_or ℝ (s/2) with q|q <;> simp only [map_smul,map_add,a,b,Fin.val_one,Fin.val_two,Nat.div_one,p,q] <;> module
  --> ⊢ u = ∑ s ∈ range 4, (fun s => (1 / 4) • (u + (-1) ^ s • (Rf 1) u + (-1) ^ (s / 2) • ((Rf 2) u + (-1) ^ s • (Rf 1) ((Rf 2) u)))) s
  simp only [sum_range_succ,sum_range_zero,Nat.reduceDiv];/-> ⊢ u = 0 + (1 / 4) • (u + (-1) ^ 0 • (Rf 1) u + (-1) ^ 0 • ((Rf 2) u + (-1) ^ 0 • (Rf 1) ((Rf 2) u))) + (1 / 4) • (u + (-1) ^ 1 • (Rf 1) u + (-1) ^ 0 • ((Rf 2) u + (-1) ^ 1 • (Rf 1) ((Rf 2) u))) + (1 / 4) • (u + (-1) ^ 2 • (Rf 1) u + (-1) ^ 1 • ((Rf 2) u + (-1) ^ 2 • (Rf 1) ((Rf 2) u))) + (1 / 4) • (u + (-1) ^ 3 • (Rf 1) u + (-1) ^ 1 • ((Rf 2) u + (-1) ^ 3 • (Rf 1) ((Rf 2) u))) -/ module
lemma base3 {s u} (a:s<4) (h:u∈CS s):0≤BB u (Hm u)+∑j∈range (nF s),Fw s j*BB (fv s j) u^2 := by
  have:=base2 u
  --> this : 0 ≤ (BB u) (Hm u) + ∑ s ∈ range 4, ∑ j ∈ range (nF s), Fw s j * (BB (fv s j)) u ^ 2
  rwa [sum_eq_single_of_mem s (mem_range.2 a) fun t b n=>sum_eq_zero fun j m=>?_] at this
  --> t : ℕ;  b : t ∈ range 4;  n : t ≠ s;  j : ℕ;  m : j ∈ range (nF t)
  --> ⊢ Fw t j * (BB (fv t j)) u ^ 2 = 0
  rw [mem_range] at b m
  --> b : t < 4;  m : j < nF t  ⊢ (fun j => Fw t j * (BB (fv t j)) u ^ 2) j = 0
  beta_reduce;rw [CSo b a n ?_ h];/-> ⊢ Fw t j * 0 ^ 2 = 0 -/ simp
  --> ⊢ fv t j ∈ CS t
  unfold fv;split_ifs with p q;exact q ▸ orbC p;exact zero_mem _;/-> p : ¬j < M  ⊢ bb t (j - M) ∈ CS t -/ exact bbC b (by have:=F_nf t b;/-> this : nF t ≤ M + nb t  ⊢ j - M < nb t -/ omega)
lemma Bss (S:Finset ℕ) (a:ℕ→ℝ) (u v:ℕ→DS):BB (∑k∈S,a k•u k) (∑k∈S,a k•v k)=∑k∈S,∑l∈S,a k*BB (u k) (v l)*a l := by
  bl;simp only [mul_sum];rw [sum_comm];congr! 2;/-> x✝¹ : ℕ;  a✝¹ : x✝¹ ∈ S;  x✝ : ℕ;  a✝ : x✝ ∈ S  ⊢ a x✝ * (a x✝¹ * (BB (u x✝¹)) (v x✝)) = a x✝¹ * (BB (u x✝¹)) (v x✝) * a x✝ -/ ring
lemma one1 {s u} (hs:s<4) (h:u∈CS s):∑k∈range M,∑l∈range M,BB (fv s k) u*hh k l*BB (fv s l) u≤BB u (Hm u)+0.108*BB u u := by
  obtain ⟨a,ha⟩:∃a:ℕ→ℝ,∀k,BB (fv s k) u=a k := ⟨_,fun _=>rfl⟩
  obtain ⟨b,hb⟩:∃b:ℕ→DS,∀k,b k=∑i∈range (nb s),CX s k i•bb s i := ⟨_,fun _=>rfl⟩
  obtain ⟨y,hy⟩:∃b:ℕ→DS,∀k,b k=∑i∈range (nF s),CY s k i•fv s i := ⟨_,fun _=>rfl⟩
  have q1 (l) (h:l∈range (nF s)) (i) (k:i∈range (nb s)):Q1 s l i=BB (bb s i) (Hm (b l))+(1/0.108)*BB (Hm (bb s i)) (Hm (b l))-2/0.108*BB (Hm (bb s i)) (y l) := by
    rw [Q1,if_pos ⟨mem_range.1 h,mem_range.1 k⟩,Bc _ (y l),hb,hy];bl;simp only [HA,H1e,H2e,fhe,mul_sum,←sum_add_distrib];congr 1;/-> ⊢ ∑ x ∈ range (nb s), CX s l x * ((BB (bb s i)) (Hm (bb s x)) + (BB (Hm (bb s i))) (Hm (bb s x)) / 0.108) = ∑ x ∈ range (nb s), (CX s l x * (BB (bb s i)) (Hm (bb s x)) + 1 / 0.108 * (CX s l x * (BB (Hm (bb s i))) (Hm (bb s x)))) -/ exact sum_congr rfl fun _ _=>by ring
  have q2 (l i):Q2 s l i=BB (fv s i) (y l) := by rw [hy];bl;/-> ⊢ Q2 s l i = ∑ x ∈ range (nF s), CY s l x * (BB (fv s i)) (fv s x) -/ simp only [Q2,ffe]
  have q3 (k j):Q3 s k j=de k j-BB (fv s j) (b k) := by rw [hb];bl;/-> ⊢ Q3 s k j = ↑(de k j) - ∑ x ∈ range (nb s), CX s k x * (BB (fv s j)) (bb s x) -/ simp only [Q3,fbe]
  have r1 (k l) (h:l∈range (nF s)):∑i∈range (nb s),CX s k i*Q1 s l i=BB (b k) (Hm (b l))+(1/0.108)*BB (Hm (b k)) (Hm (b l))-2/0.108*BB (Hm (b k)) (y l) := by
    rw [hb k];bl;simp only [mul_sum,←sum_add_distrib,←sum_sub_distrib];/-> ⊢ … = ∑ x ∈ range (nb s), (CX s k x * (BB (bb s x)) (Hm (b l)) + 1 / 0.108 * (CX s k x * (BB (Hm (bb s x))) (Hm (b l))) - 2 / 0.108 * (CX s k x * (BB (Hm (bb s x))) (y l))) -/ exact sum_congr rfl fun i m=>by rw [q1 l h i m];/-> i : ℕ;  m : i ∈ range (nb s)  ⊢ CX s k i * ((BB (bb s i)) (Hm (b l)) + 1 / 0.108 * (BB (Hm (bb s i))) (Hm (b l)) - 2 / 0.108 * (BB (Hm (bb s i))) (y l)) = CX s k i * (BB (bb s i)) (Hm (b l)) + 1 / 0.108 * (CX s k i * (BB (Hm (bb s i))) (Hm (b l))) - 2 / 0.108 * (CX s k i * (BB (Hm (bb s i))) (y l)) -/ ring
  have r2 (k l):∑i∈range (nF s),CY s k i*Q2 s l i=BB (y k) (y l) := by rw [hy k];bl;/-> ⊢ ∑ i ∈ range (nF s), CY s k i * Q2 s l i = ∑ x ∈ range (nF s), CY s k x * (BB (fv s x)) (y l) -/ simp only [q2]
  obtain ⟨B,hB⟩:∃B,B=∑k∈range (nF s),a k•b k := ⟨_,rfl⟩
  obtain ⟨Y,hY⟩:∃B,B=∑k∈range (nF s),a k•y k := ⟨_,rfl⟩
  have hH:Hm B=∑k∈range (nF s),a k•Hm (b k) := by rw [hB];/-> ⊢ Hm (∑ k ∈ range (nF s), a k • b k) = ∑ k ∈ range (nF s), a k • Hm (b k) -/ bl
  have p:=base3 hs (sub_mem h (show B∈CS s from hB ▸ sum_mem fun k _=>Submodule.smul_mem _ _ (hb k ▸ sum_mem fun i m=>Submodule.smul_mem _ _ (bbC hs (mem_range.1 m)))))
  --> p : 0 ≤ (BB (u - B)) (Hm (u - B)) + ∑ j ∈ range (nF s), Fw s j * (BB (fv s j)) (u - B) ^ 2
  have r3:∑j∈range (nF s),Fw s j*BB (fv s j) (u-B)^2=∑k∈range (nF s),∑l∈range (nF s),a k*a l*∑j∈range (nF s),Fw s j*(Q3 s k j*Q3 s l j) := by
    simp only [mul_sum];rw [sum_comm_cycle];refine sum_congr rfl fun j m=>?_
    --> j : ℕ;  m : j ∈ range (nF s)
    --> ⊢ Fw s j * (BB (fv s j)) (u - B) ^ 2 = ∑ x ∈ range (nF s), ∑ y ∈ range (nF s), a x * a y * (Fw s j * (Q3 s x j * Q3 s y j))
    have:BB (fv s j) (u-B)=∑k∈range (nF s),a k*Q3 s k j := by rw [hB];bl;/-> ⊢ (BB (fv s j)) u - ∑ x ∈ range (nF s), a x * (BB (fv s j)) (b x) = ∑ k ∈ range (nF s), a k * Q3 s k j -/ simp [q3,mul_sub,de,mem_range.1 m,ha]
    rw [this,sq,sum_mul_sum];simp only [mul_sum];/-> ⊢ ∑ x ∈ range (nF s), ∑ i ∈ range (nF s), Fw s j * (a x * Q3 s x j * (a i * Q3 s i j)) = … -/ exact sum_congr rfl fun _ _=>sum_congr rfl fun _ _=>by ring
  have r4:BB Y u=∑k∈range (nF s),a k*∑l∈range (nF s),CY s k l*a l := by simp only [hY,hy];bl;/-> ⊢ ∑ x ∈ range (nF s), a x * ∑ x_1 ∈ range (nF s), CY s x x_1 * (BB (fv s x_1)) u = … -/ simp only [ha]
  have r5:∑k∈range M,∑l∈range M,a k*hh k l*a l=∑k∈range (nF s),∑l∈range (nF s),a k*(if k<M∧l<M then hh k l else 0)*a l := by
    have:range M=(range (nF s)).filter (·<M) := by have:=(F_Fw s hs).1;ext;simp;/-> this : M ≤ nF s  ⊢ a✝ < M → a✝ < nF s -/ omega
    rw [this];simp only [sum_filter];/-> ⊢ (∑ a_1 ∈ range (nF s), if a_1 < M then ∑ a_2 ∈ range (nF s), if a_2 < M then a a_1 * hh a_1 a_2 * a a_2 else 0 else 0) = … -/ simp [ite_and]
  have q:0≤2*BB Y u-BB B (Hm B)-(1/0.108)*BB (Hm B) (Hm B)+2/0.108*BB (Hm B) Y-(1/0.108)*BB Y Y-∑j∈range (nF s),Fw s j*BB (fv s j) (u-B)^2-∑k∈range M,∑l∈range M,a k*hh k l*a l := (F_one s hs a).trans_eq (by
    --> ⊢ ∑ i ∈ range (nF s), ∑ j ∈ range (nF s), a i * (fun k l => QQ s k l - if k < M ∧ l < M then hh k l else 0) i j * a j = 2 * (BB Y) u - (BB B) (Hm B) - 1 / 0.108 * (BB (Hm B)) (Hm B) + 2 / 0.108 * (BB (Hm B)) Y - 1 / 0.108 * (BB Y) Y - ∑ j ∈ range (nF s), Fw s j * (BB (fv s j)) (u - B) ^ 2 - ∑ k ∈ range M, ∑ l ∈ range M, a k * hh k l * a l
    rw [r3,r4,r5,hH,hB,hY];simp only [Bss];symm
    simp only [mul_sum _ _ (2:ℝ),mul_sum _ _ (_/_),mul_sum _ _ (a _),←sum_add_distrib,←sum_sub_distrib]
    exact sum_congr rfl fun k _=>sum_congr rfl fun l m=>by rw [QQ,r1 k l m,r2];/-> k : ℕ;  x✝ : k ∈ range (nF s);  l : ℕ;  m : l ∈ range (nF s)  ⊢ (long) -/ ring)
  have r:=Bp ((0.108:ℝ)•u-Y+Hm B)
  --> r : 0 ≤ (BB (0.108 • u - Y + Hm B)) (0.108 • u - Y + Hm B)
  generalize ∑j∈range (nF s),Fw s j*BB (fv s j) (u-B)^2=z at p q
  --> z : ℝ;  p : 0 ≤ (BB (u - B)) (Hm (u - B)) + z
  --> q : 0 ≤ 2 * (BB Y) u - (BB B) (Hm B) - 1 / 0.108 * (BB (Hm B)) (Hm B) + 2 / 0.108 * (BB (Hm B)) Y - 1 / 0.108 * (BB Y) Y - z - ∑ k ∈ range M, ∑ l ∈ range M, a k * hh k l * a l
  simp only [ha];revert p r;bl;intro p r
  --> p : 0 ≤ 0.108 * (0.108 * (BB u) u - (BB Y) u + (BB (Hm B)) u) - (0.108 * (BB u) Y - (BB Y) Y + (BB (Hm B)) Y) + (0.108 * (BB u) (Hm B) - (BB Y) (Hm B) + (BB (Hm B)) (Hm B))
  --> r : 0 ≤ (BB u) (Hm u) - (BB B) (Hm u) - ((BB u) (Hm B) - (BB B) (Hm B)) + z
  --> ⊢ ∑ x ∈ range M, ∑ x_1 ∈ range M, a x * hh x x_1 * a x_1 ≤ (BB u) (Hm u) + 0.108 * (BB u) u
  norm_num at q r ⊢; /-> q : … ≤ 2 * (BB Y) u - (BB B) (Hm B) - 250 / 27 * (BB (Hm B)) (Hm B) + 500 / 27 * (BB (Hm B)) Y - 250 / 27 * (BB Y) Y - z  ⊢ ∑ x ∈ range M, ∑ x_1 ∈ range M, a x * hh x x_1 * a x_1 ≤ (BB u) (Hm u) + 27 / 250 * (BB u) u -/ linarith [Bc u Y,Bc u (Hm B),Bc Y (Hm B),Hs B u]
lemma oneB (u:DS):∑k∈range M,∑l∈range M,BB (orb k) u*hh k l*BB (orb l) u≤qf u.1+0.108*BB u u := by
  obtain ⟨v,c,e⟩:=dec u
  --> v : ℕ → ↥DS;  c : ∀ (s : ℕ), v s ∈ CS s;  e : u = ∑ s ∈ range 4, v s
  have p {s w} (a:s<4) (h:w∈CS s):BB w u=BB w (v s) := by
    rw [e,map_sum];/-> ⊢ ∑ x ∈ range 4, (BB w) (v x) = (BB w) (v s) -/ exact sum_eq_single_of_mem s (mem_range.2 a) fun t b n=>CSo a (mem_range.1 b) n.symm h (c t)
  refine Eq.trans_le ?_ ((sum_le_sum fun s m=>one1 (mem_range.1 m) (c s)).trans_eq ?_)
  --> ⊢ … = ∑ i ∈ range 4, ∑ k ∈ range M, ∑ l ∈ range M, (BB (fv i k)) (v i) * hh k l * (BB (fv i l)) (v i)
  · rw [←sum_comm_cycle];refine sum_congr rfl fun k a=>sum_congr rfl fun l b=>?_
    --> k : ℕ;  a : k ∈ range M;  l : ℕ;  b : l ∈ range M
    --> ⊢ (BB (orb k)) u * hh k l * (BB (orb l)) u = ∑ z ∈ range 4, (BB (fv z k)) (v z) * hh k l * (BB (fv z l)) (v z)
    rw [mem_range] at a b
    --> a : k < M;  b : l < M
    rcases F_hh k a l b with z|z
    --> z : cl k = cl l
    · rw [p (F_cl k a).1 (orbC a),p (F_cl l b).1 (orbC b),sum_eq_single_of_mem (cl k) (mem_range.2 (F_cl k a).1) fun t _ n=>by simp [fv,a,n.symm]];/-> ⊢ (BB (orb k)) (v (cl k)) * hh k l * (BB (orb l)) (v (cl l)) = (BB (fv (cl k) k)) (v (cl k)) * hh k l * (BB (fv (cl k) l)) (v (cl k)) -/ simp [fv,a,b,z]
    --> z : hh k l = 0
    simp [z]
  --> ⊢ ∑ i ∈ range 4, ((BB (v i)) (Hm (v i)) + 0.108 * (BB (v i)) (v i)) = qf ↑u + 0.108 * (BB u) u
  trans ∑s∈range 4,(BB (Hm (v s)) u+0.108*BB (v s) u)
  --> ⊢ … = ∑ s ∈ range 4, ((BB (Hm (v s))) u + 0.108 * (BB (v s)) u)
  · exact sum_congr rfl fun s m=>by rw [p (mem_range.1 m) (c s),p (mem_range.1 m) (CSH (c s)),Hs]
  --> ⊢ ∑ s ∈ range 4, ((BB (Hm (v s))) u + 0.108 * (BB (v s)) u) = qf ↑u + 0.108 * (BB u) u
  simp only [sum_add_distrib,←mul_sum,←LinearMap.sum_apply,←map_sum,←e];/-> ⊢ (BB (Hm u)) u + 0.108 * (BB u) u = qf ↑u + 0.108 * (BB u) u -/ rw [Hs,Hq]
lemma bess (u:DS):∑k∈range M,BB (orb k) u^2≤BB u u := by
  obtain ⟨a,ha⟩:∃a:ℕ→ℝ,∀k,BB (orb k) u=a k := ⟨_,fun _=>rfl⟩
  obtain ⟨B,hB⟩:∃B,B=∑k∈range M,a k•orb k := ⟨_,rfl⟩
  have p:0≤∑k∈range M,a k^2-BB B B := (F_gram a).trans_eq (by
    --> ⊢ ∑ i ∈ range M, ∑ j ∈ range M, a i * (fun i j => ↑(de i j) - if cl j = cl i then ff (cl i) i j else 0) i j * a j = ∑ k ∈ range M, a k ^ 2 - (BB B) B
    rw [hB,Bss,←sum_sub_distrib];refine sum_congr rfl fun i m=>?_
    --> i : ℕ;  m : i ∈ range M  ⊢ … = a i ^ 2 - ∑ l ∈ range M, a i * (BB (orb i)) (orb l) * a l
    rw [mem_range] at m
    --> m : i < M
    simp only [mul_sub,sub_mul,sum_sub_distrib];congr 1;/-> ⊢ ∑ x ∈ range M, a i * ↑(de i x) * a x = a i ^ 2 -/ simp [de,m,sq]
    --> ⊢ ∑ x ∈ range M, (a i * if cl x = cl i then ff (cl i) i x else 0) * a x = …
    refine sum_congr rfl fun j n=>?_
    --> j : ℕ;  n : j ∈ range M
    --> ⊢ (a i * if cl j = cl i then ff (cl i) i j else 0) * a j = a i * (BB (orb i)) (orb j) * a j
    rw [mem_range] at n;split_ifs with e;/-> n : j < M;  e : cl j = cl i  ⊢ a i * ff (cl i) i j * a j = a i * (BB (orb i)) (orb j) * a j -/ simp [ffe,fv,m,n,e]
    --> n : j < M;  e : ¬cl j = cl i  ⊢ a i * 0 * a j = a i * (BB (orb i)) (orb j) * a j
    rw [CSo (F_cl i m).1 (F_cl j n).1 (Ne.symm e) (orbC m) (orbC n)])
  have q:BB B u=∑k∈range M,a k^2 := by rw [hB];bl;/-> ⊢ ∑ x ∈ range M, a x * (BB (orb x)) u = ∑ k ∈ range M, a k ^ 2 -/ simp only [ha,sq]
  have r:=Bp (u-B);revert r;bl;simp only [ha];intro r;/-> r : 0 ≤ (BB u) u - (BB B) u - ((BB u) B - (BB B) B)  ⊢ ∑ x ∈ range M, a x ^ 2 ≤ (BB u) u -/ linarith [Bc u B]

end Z
end
noncomputable section
namespace Z
open MeasureTheory Finset Numerics
open Real hiding sqrt
set_option maxHeartbeats 400000
set_option autoImplicit false
class Cx where
  R:ℝ
  o:ℕ→X→ℝ
  oc:∀i,Continuous (o i)
  be:∀n≤M,∀c:ℕ→ℝ,∫x in Metric.closedBall 0 R,(∑i∈range n,c i*o i x)^2≤∑i∈range n,c i^2
  f:X→X→X→X→ℝ
  fc:Continuous fun p:X×X×X×X=>f p.1 p.2.1 p.2.2.1 p.2.2.2
def AS (f:X→X→X→X→ℝ) := ∀x y z w,f y x z w= -f x y z w∧f x z y w= -f x y z w∧f x y w z= -f x y z w
lemma scg {ι} {s:Finset ι} {f g:ι→ℝ} (h:∀i∈s,f i=g i):∑i∈s,f i=∑i∈s,g i := sum_congr rfl h
macro "sc":tactic=>`(tactic|repeat ((with_reducible apply scg);intro _ _))
lemma schur {n} {A B:ℕ→ℕ→ℝ} (a:psd n A) (b:psd n B) (s:∀i j,A i j=A j i) (t:∀i j,B i j=B j i):0≤∑i∈range n,∑j∈range n,A i j*B i j := by
  have P {A} (a:psd n A) (s:∀i j,A i j=A j i):(Matrix.of fun i j:Fin n=>A i j).PosSemidef :=
    .of_dotProduct_mulVec_nonneg (by ext i j;exact s _ _) fun x=>by
      --> a✝ : psd n A✝;  s✝ : ∀ (i j : ℕ), A✝ i j = A✝ j i;  x : Fin n → ℝ
      --> ⊢ 0 ≤ star x ⬝ᵥ (Matrix.of fun i j => A ↑i ↑j).mulVec x
      simpa [sum_range,dotProduct,Matrix.mulVec,mul_sum,mul_assoc] using a fun i=>if h:i<n then x ⟨i,h⟩ else 0
  simpa [sum_range,dotProduct,Matrix.mulVec] using ((P a s).hadamard (P b t)).dotProduct_mulVec_nonneg 1
lemma sqs {ι} (s:Finset ι) (c f:ι→ℝ):(∑i∈s,c i*f i)^2=∑i∈s,∑k∈s,c i*c k*(f i*f k) := by rw [sq,sum_mul_sum];sc;ring
variable [Cx]
def JI (f:X→ℝ) := ∫x in Metric.closedBall 0 Cx.R,f x
def ph (i:ℕ) (x:X) := Cx.o i x
def ps (x y z w:X) := Cx.f x y z w
@[fun_prop] lemma phc (i):Continuous (ph i) := Cx.oc i
@[fun_prop] lemma psc {α} [TopologicalSpace α] {a b c d:α→X} (h:Continuous a) (i:Continuous b) (j:Continuous c) (k:Continuous d):Continuous fun x=>ps (a x) (b x) (c x) (d x) := Cx.fc.comp (h.prodMk (i.prodMk (j.prodMk k)))
@[fun_prop] lemma Jc {α} [TopologicalSpace α] [FirstCountableTopology α] [LocallyCompactSpace α] {f:α→X→ℝ} (h:Continuous fun p:α×X=>f p.1 p.2):Continuous fun x=>JI (f x) := continuous_parametric_integral_of_continuous h (isCompact_closedBall _ _)
notation3 "∮∮"(...)", "r:60:(scoped f=>JI f)=>r
lemma Ji {f:X→ℝ} (h:Continuous f):IntegrableOn f (Metric.closedBall 0 Cx.R) := h.continuousOn.integrableOn_compact (isCompact_closedBall _ _)
lemma Ja {f g:X→ℝ} (h:Continuous f) (k:Continuous g):∮∮x,f x+g x=JI f+JI g := integral_add (Ji h) (Ji k)
lemma Jb {f g:X→ℝ} (h:Continuous f) (k:Continuous g):∮∮x,f x-g x=JI f-JI g := integral_sub (Ji h) (Ji k)
lemma Js {s:Finset ℕ} {f:ℕ→X→ℝ} (h:∀i,Continuous (f i)):∮∮x,∑i∈s,f i x=∑i∈s,JI (f i) := integral_finset_sum _ fun i _=>Ji (h i)
lemma Jm (c) (f:X→ℝ):∮∮x,c*f x=c*JI f := integral_const_mul ..
lemma Jr (c) (f:X→ℝ):∮∮x,f x*c=JI f*c := integral_mul_const ..
lemma Jn (f:X→ℝ):∮∮x,-f x= -JI f := integral_neg _
lemma Jp {f:X→ℝ} (h:∀x,0≤f x):0≤JI f := integral_nonneg h
lemma Je {f g:X→ℝ} (h:∀x,f x=g x):JI f=JI g := congrArg _ (funext h)
lemma Jw (f:X→X→ℝ) (h:Continuous fun p:X×X=>f p.1 p.2:=by fun_prop):∮∮x,∮∮y,f x y=∮∮y,∮∮x,f x y := by
  apply integral_integral_swap; rw [Measure.prod_restrict]
  --> ⊢ Integrable (Function.uncurry fun x y => f x y) ((volume.prod volume).restrict (Metric.closedBall 0 Cx.R ×ˢ Metric.closedBall 0 Cx.R))
  exact h.continuousOn.integrableOn_compact ((isCompact_closedBall _ _).prod (isCompact_closedBall _ _))
macro "jl" l:(Lean.Parser.Tactic.location)?:tactic=>`(tactic|simp (disch:=intros;fun_prop) only [Ja,Jb,Js,Jm,Jn] $[$l]?)
macro "je":tactic=>`(tactic|repeat (with_reducible first|(apply Je;intro _)|(apply scg;intro _ _)))
lemma be1 {n} (h:n≤M) (c:ℕ→ℝ):∮∮x,(∑i∈range n,c i*ph i x)^2≤∑i∈range n,c i^2 := Cx.be n h c
lemma Jres (n) (f:X→ℝ) (k:Continuous f):∮∮x,(f x-∑i∈range n,(∮∮y,ph i y*f y)*ph i x)^2=(∮∮x,f x^2)-2*∑i∈range n,(∮∮y,ph i y*f y)^2+∮∮x,(∑i∈range n,(∮∮y,ph i y*f y)*ph i x)^2 := by
  have this (a b:ℝ):(a-b)^2=a^2-2*(b*a)+b^2 := by ring
  simp only [this,sum_mul,mul_assoc];jl;/-> ⊢ ((∮∮ (x : X), f x ^ 2) - 2 * ∑ x ∈ range n, (∮∮ (y : X), ph x y * f y) * ∮∮ (x_1 : X), ph x x_1 * f x_1) + … = (∮∮ (x : X), f x ^ 2) - 2 * ∑ i ∈ range n, (∮∮ (y : X), ph i y * f y) ^ 2 + ∮∮ (x : X), (∑ i ∈ range n, (∮∮ (y : X), ph i y * f y) * ph i x) ^ 2 -/ simp only [sq]
lemma be2 {n} (h:n≤M) (f:X→ℝ) (k:Continuous f:=by fun_prop):0≤(∮∮x,f x^2)-∑i∈range n,(∮∮x,ph i x*f x)^2 := by
  have:=(Jp fun _=>sq_nonneg _).trans_eq (Jres n f k)
  --> this : 0 ≤ (∮∮ (x : X), f x ^ 2) - 2 * ∑ i ∈ range n, (∮∮ (y : X), ph i y * f y) ^ 2 + ∮∮ (x : X), (∑ i ∈ range n, (∮∮ (y : X), ph i y * f y) * ph i x) ^ 2
  linarith [be1 h fun i=>∮∮x,ph i x*f x]
lemma Jx (i j) (f:X→X→ℝ) (h:Continuous fun p:X×X=>f p.1 p.2:=by fun_prop):∮∮x,ph i x*∮∮y,ph j y*f x y=∮∮y,ph j y*∮∮x,ph i x*f x y := by
  simp only [←Jm];rw [Jw _];je;/-> x✝¹ x✝ : X  ⊢ ph i x✝ * (ph j x✝¹ * f x✝ x✝¹) = ph j x✝¹ * (ph i x✝ * f x✝ x✝¹) -/ ring
lemma be3 {n} (h:n≤M) (a:ℕ→X→ℝ) (k:∀i,Continuous (a i)) (c:ℕ→ℝ):0≤∑i∈range n,∑k∈range n,c i*c k*((∮∮y,a i y*a k y)-∑j∈range n,(∮∮y,ph j y*a i y)*∮∮y,ph j y*a k y) := by
  have:=be2 h fun y=>∑i∈range n,c i*a i y
  --> this : 0 ≤ (∮∮ (x : X), (∑ i ∈ range n, c i * a i x) ^ 2) - ∑ i ∈ range n, (∮∮ (x : X), ph i x * ∑ i ∈ range n, c i * a i x) ^ 2
  simp only [mul_sum,mul_left_comm (ph _ _)] at this;jl at this
  --> this : 0 ≤ … - ∑ x ∈ range n, (∑ x_1 ∈ range n, c x_1 * ∮∮ (x_2 : X), ph x x_2 * a x_1 x_2) ^ 2
  simp only [sqs] at this;jl at this
  --> this : 0 ≤ (∑ x ∈ range n, ∑ x_1 ∈ range n, c x * c x_1 * ∮∮ (x_2 : X), a x x_2 * a x_1 x_2) - ∑ x ∈ range n, ∑ i ∈ range n, ∑ k ∈ range n, c i * c k * ((∮∮ (x_1 : X), ph x x_1 * a i x_1) * ∮∮ (x_1 : X), ph x x_1 * a k x_1)
  simp only [mul_sub,sum_sub_distrib,mul_sum]
  --> ⊢ 0 ≤ (∑ x ∈ range n, ∑ x_1 ∈ range n, c x * c x_1 * ∮∮ (y : X), a x y * a x_1 y) - ∑ x ∈ range n, ∑ x_1 ∈ range n, ∑ i ∈ range n, c x * c x_1 * ((∮∮ (y : X), ph i y * a x y) * ∮∮ (y : X), ph i y * a x_1 y)
  refine this.trans_eq ?_;congr 1;rw [sum_comm];/-> ⊢ ∑ y ∈ range n, ∑ x ∈ range n, ∑ k ∈ range n, c y * c k * ((∮∮ (x_1 : X), ph x x_1 * a y x_1) * ∮∮ (x_1 : X), ph x x_1 * a k x_1) = … -/ exact sum_congr rfl fun _ _=>sum_comm
lemma QQl {n} (h:n≤M) (f:X→X→ℝ) (k:Continuous fun p:X×X=>f p.1 p.2) (s:∀x y,f y x= -f x y):
    0≤(∮∮y,∮∮x,f x y^2)-2*(∑i∈range n,∮∮y,(∮∮x,ph i x*f x y)^2)+∑i∈range n,∑j∈range n,(∮∮y,ph j y*∮∮x,ph i x*f x y)^2 := by
  let E (i k:ℕ):=(if i=k then 1 else 0)-∮∮x,ph i x*ph k x
  have e (c:ℕ→ℝ):∮∮x,(∑i∈range n,c i*ph i x)^2=∑i∈range n,c i^2-∑i∈range n,∑k∈range n,E i k*(c i*c k) := by
    simp only [sqs];jl;rw [←sum_sub_distrib];refine sum_congr rfl fun i m=>?_
    --> i : ℕ;  m : i ∈ range n
    --> ⊢ ∑ x ∈ range n, c i * c x * ∮∮ (x_1 : X), ph i x_1 * ph x x_1 = c i ^ 2 - ∑ k ∈ range n, E i k * (c i * c k)
    simp [E,sub_mul,m,sq];sc;/-> a✝ : i✝ ∈ range n  ⊢ c i * c i✝ * ∮∮ (x : X), ph i x * ph i✝ x = (∮∮ (x : X), ph i x * ph i✝ x) * (c i * c i✝) -/ ring
  have S:=schur (n:=n) (A:=E) (fun c=>by have:=be1 h c;rw [e,sub_le_self_iff] at this;exact this.trans_eq (by sc;/-> a✝¹ : i✝¹ ∈ range n;  a✝ : i✝ ∈ range n  ⊢ E i✝¹ i✝ * (c i✝¹ * c i✝) = c i✝¹ * E i✝¹ i✝ * c i✝ -/ ring))
    (B:=fun i k=>(∮∮y,(∮∮x,ph i x*f x y)*∮∮x,ph k x*f x y)-∑j∈range n,(∮∮y,ph j y*∮∮x,ph i x*f x y)*∮∮y,ph j y*∮∮x,ph k x*f x y)
    (fun c=>(be3 h (fun i y=>∮∮x,ph i x*f x y) (by intro;fun_prop) c).trans_eq (by sc;ring)) (fun i j=>by simp only [E,eq_comm,mul_comm]) (fun i j=>by congr 1 <;> je <;> ring)
  --> S : 0 ≤ ∑ i ∈ range n, ∑ j ∈ range n, E i j * ((∮∮ (y : X), (∮∮ (x : X), ph i x * f x y) * ∮∮ (x : X), ph j x * f x y) - ∑ j_1 ∈ range n, (∮∮ (y : X), ph j_1 y * ∮∮ (x : X), ph i x * f x y) * ∮∮ (y : X), ph j_1 y * ∮∮ (x : X), ph j x * f x y)
  clear_value E
  have B:=Jp fun x=>be2 h fun y=>f x y-∑i∈range n,(∮∮z,ph i z*f z y)*ph i x
  --> B : 0 ≤ ∮∮ (x : X), (∮∮ (x_1 : X), (f x x_1 - ∑ i ∈ range n, (∮∮ (z : X), ph i z * f z x_1) * ph i x) ^ 2) - ∑ i ∈ range n, (∮∮ (x_1 : X), ph i x_1 * (f x x_1 - ∑ i ∈ range n, (∮∮ (z : X), ph i z * f z x_1) * ph i x)) ^ 2
  have this (j x):∮∮y,ph j y*(f x y-∑i∈range n,(∮∮z,ph i z*f z y)*ph i x)=(∮∮y,ph j y*f x y)-∑i∈range n,(∮∮z,ph i z*∮∮y,ph j y*f z y)*ph i x := by
    simp only [mul_sub,mul_sum,←mul_assoc,Jx _ _ f k];jl;/-> ⊢ (∮∮ (x_1 : X), ph j x_1 * f x x_1) - ∑ i ∈ range n, ∮∮ (x_1 : X), (ph j x_1 * ∮∮ (z : X), ph i z * f z x_1) * ph i x = (∮∮ (y : X), ph j y * f x y) - ∑ x_1 ∈ range n, (∮∮ (y : X), ph j y * ∮∮ (x : X), ph x_1 x * f x y) * ph x_1 x -/ simp only [Jr]
  simp only [this] at B;jl at B;rw [Jw _] at B
  --> B : 0 ≤ (∮∮ (y : X) (x : X), (f x y - ∑ i ∈ range n, (∮∮ (z : X), ph i z * f z y) * ph i x) ^ 2) - ∑ i ∈ range n, ∮∮ (x : X), ((∮∮ (y : X), ph i y * f x y) - ∑ i_1 ∈ range n, (∮∮ (z : X), ph i_1 z * ∮∮ (y : X), ph i y * f z y) * ph i_1 x) ^ 2
  simp only [fun y=>Jres n (fun x=>f x y) (by fun_prop),fun j=>Jres n (fun x=>∮∮y,ph j y*f x y) (by fun_prop),e] at B
  simp only [Jx _ _ f k] at B
  have this (j x):(∮∮y,ph j y*f x y)^2=(∮∮y,ph j y*f y x)^2 := by simp only [s x,mul_neg,Jn,neg_sq]
  jl at B;simp only [sum_add_distrib,sum_sub_distrib,←mul_sum,this] at B
  simp only [mul_sub,sum_sub_distrib,mul_sum] at S
  --> S : 0 ≤ (∑ x ∈ range n, ∑ x_1 ∈ range n, E x x_1 * ∮∮ (y : X), (∮∮ (x_2 : X), ph x x_2 * f x_2 y) * ∮∮ (x : X), ph x_1 x * f x y) - ∑ x ∈ range n, ∑ x_1 ∈ range n, ∑ i ∈ range n, E x x_1 * ((∮∮ (y : X), ph i y * ∮∮ (x_2 : X), ph x x_2 * f x_2 y) * ∮∮ (y : X), ph i y * ∮∮ (x : X), ph x_1 x * f x y)
  rw [sum_comm_cycle] at S
  --> S : 0 ≤ … - ∑ z ∈ range n, ∑ x ∈ range n, ∑ y ∈ range n, E x y * ((∮∮ (y : X), ph z y * ∮∮ (x_1 : X), ph x x_1 * f x_1 y) * ∮∮ (y_1 : X), ph z y_1 * ∮∮ (x : X), ph y x * f x y_1)
  linarith [sum_comm (s:=range n) (t:=range n) (f:=fun i j=>(∮∮y,ph j y*∮∮x,ph i x*f x y)^2)]
def a1 (i y z w) := ∮∮x,ph i x*ps x y z w
def a2 (i j z w) := ∮∮y,ph j y*a1 i y z w
section
variable {α:Type} [TopologicalSpace α] [FirstCountableTopology α] [LocallyCompactSpace α] {a b c:α→X}
@[fun_prop] lemma a1c (i) (h:Continuous a) (j:Continuous b) (k:Continuous c):Continuous fun x=>a1 i (a x) (b x) (c x) := by unfold a1;/-> ⊢ Continuous fun x => ∮∮ (x_1 : X), ph i x_1 * ps x_1 (a x) (b x) (c x) -/ fun_prop
@[fun_prop] lemma a2c (i l) (h:Continuous a) (j:Continuous b):Continuous fun x=>a2 i l (a x) (b x) := by unfold a2;/-> ⊢ Continuous fun x => ∮∮ (y : X), ph l y * a1 i y (a x) (b x) -/ fun_prop
end
def a3 (i j k w) := ∮∮z,ph k z*a2 i j z w
@[fun_prop] lemma a3c (i j k):Continuous (a3 i j k) := by unfold a3;/-> ⊢ Continuous fun w => ∮∮ (z : X), ph k z * a2 i j z w -/ fun_prop
def a4 (i j k l) := ∮∮w,ph l w*a3 i j k w
def ρ0 := ∮∮w,∮∮z,∮∮y,∮∮x,ps x y z w^2
def ρ1 (i k) := ∮∮w,∮∮z,∮∮y,a1 i y z w*a1 k y z w
def ρ2 (i j k l) := ∮∮w,∮∮z,a2 i j z w*a2 k l z w
lemma cL (c:ℕ→ℝ):0≤∑i∈range M,∑k∈range M,c i*c k*(ρ1 i k-∑j∈range M,ρ2 i j k j) := by
  have:=Jp fun w=>Jp fun z=>be3 le_rfl (fun i y=>a1 i y z w) (by intro;fun_prop) c
  --> this : 0 ≤ ∮∮ (w : X) (z : X), ∑ i ∈ range M, ∑ k ∈ range M, c i * c k * ((∮∮ (y : X), a1 i y z w * a1 k y z w) - ∑ j ∈ range M, (∮∮ (y : X), ph j y * a1 i y z w) * ∮∮ (y : X), ph j y * a1 k y z w)
  jl at this;/-> this : 0 ≤ ∑ x ∈ range M, ∑ x_1 ∈ range M, c x * c x_1 * ((∮∮ (x_2 : X) (x_3 : X) (y : X), a1 x y x_3 x_2 * a1 x_1 y x_3 x_2) - ∑ i ∈ range M, ∮∮ (x_2 : X) (x_3 : X), (∮∮ (y : X), ph i y * a1 x y x_3 x_2) * ∮∮ (y : X), ph i y * a1 x_1 y x_3 x_2) -/ exact this
def J4 (f:X→X→X→X→ℝ) := ∮∮w,∮∮z,∮∮y,∮∮x,f x y z w
lemma J4w (f:X→X→X→X→ℝ) (h:Continuous fun p:X×X×X×X=>f p.1 p.2.1 p.2.2.1 p.2.2.2:=by fun_prop):
    J4 f=J4 (fun x y z w=>f y x z w)∧J4 f=J4 (fun x y z w=>f x z y w)∧J4 f=J4 (fun x y z w=>f x y w z) :=
  ⟨Je fun w=>Je fun z=>Jw _,Je fun w=>Jw _,Jw _⟩
variable (A:AS ps)
include A
lemma Gl (v:X→X→X→X→ℝ) (h:Continuous fun p:X×X×X×X=>v p.1 p.2.1 p.2.2.1 p.2.2.2) (s:∀x y z w,v x z y w= -v x y z w) (t:∀x y z w,v x y w z= -v x y z w) (c:ℝ):
    0≤c^2*ρ0+8*c*J4 (fun x y z w=>v x y z w*ps x y z w)+4*J4 (fun x y z w=>v x y z w^2)-12*J4 (fun x y z w=>v x y z w*v y x z w) := by
  let W (x y z w):=v x y z w-v y x z w+v z x y w-v w x y z
  have L (g:X→X→X→X→ℝ) (k:Continuous fun p:X×X×X×X=>g p.1 p.2.1 p.2.2.1 p.2.2.2) (s:∀x y z w,g x z y w= -g x y z w) (t:∀x y z w,g x y w z= -g x y z w):
      J4 (fun x y z w=>W x y z w*g x y z w)=J4 (fun x y z w=>v x y z w*g x y z w)-3*J4 (fun x y z w=>v x y z w*g y x z w) := by
    have a:=(J4w fun x y z w=>v x y z w*g y x z w).1
    --> a : (J4 fun x y z w => v x y z w * g y x z w) = J4 fun x y z w => v y x z w * g x y z w
    have b:J4 (fun x y z w=>v z x y w*g x y z w)=J4 (fun x y z w=> -(v y x z w*g x y z w)) := (J4w _).2.1.trans (by unfold J4;je;beta_reduce;rw [s];/-> x✝³ x✝² x✝¹ x✝ : X  ⊢ v x✝¹ x✝ x✝² x✝³ * -g x✝ x✝¹ x✝² x✝³ = -(v x✝¹ x✝ x✝² x✝³ * g x✝ x✝¹ x✝² x✝³) -/ ring)
    have c:J4 (fun x y z w=>v w x y z*g x y z w)=J4 (fun x y z w=> -(v z x y w*g x y z w)) := (J4w _).2.2.trans (by unfold J4;je;beta_reduce;rw [t];/-> x✝³ x✝² x✝¹ x✝ : X  ⊢ v x✝² x✝ x✝¹ x✝³ * -g x✝ x✝¹ x✝² x✝³ = -(v x✝² x✝ x✝¹ x✝³ * g x✝ x✝¹ x✝² x✝³) -/ ring)
    simp only [J4,Jn,W,add_mul,sub_mul] at a b c ⊢;jl;/-> a : ∮∮ (w : X) (z : X) (y : X) (x : X), v x y z w * g y x z w = ∮∮ (w : X) (z : X) (y : X) (x : X), v y x z w * g x y z w;  b : ∮∮ (w : X) (z : X) (y : X) (x : X), v z x y w * g x y z w = -∮∮ (x : X) (x_1 : X) (x_2 : X) (x_3 : X), v x_2 x_3 x_1 x * g x_3 x_2 x_1 x;  c : ∮∮ (w : X) (z : X) (y : X) (x : X), v w x y z * g x y z w = -∮∮ (x : X) (x_1 : X) (x_2 : X) (x_3 : X), v x_1 x_3 x_2 x * g x_3 x_2 x_1 x  ⊢ (long) -/ linarith
  have K (g:X→X→X→X→ℝ) (k:Continuous fun p:X×X×X×X=>g p.1 p.2.1 p.2.2.1 p.2.2.2) (a:AS g):J4 (fun x y z w=>W x y z w*g x y z w)=4*J4 (fun x y z w=>v x y z w*g x y z w) := by
    have:J4 (fun x y z w=>v x y z w*g y x z w)=J4 (fun x y z w=> -(v x y z w*g x y z w)) := by congr;ext x y z w;rw [(a x y z w).1];/-> x y z w : X  ⊢ v x y z w * -g x y z w = -(v x y z w * g x y z w) -/ ring
    rw [L g k (fun _ _ _ _=>(a ..).2.1) fun _ _ _ _=>(a ..).2.2,this];simp only [J4,Jn];/-> ⊢ (∮∮ (w : X) (z : X) (y : X) (x : X), v x y z w * g x y z w) - 3 * -∮∮ (w : X) (z : X) (y : X) (x : X), v x y z w * g x y z w = 4 * ∮∮ (w : X) (z : X) (y : X) (x : X), v x y z w * g x y z w -/ ring
  have wc:Continuous fun p:X×X×X×X=>W p.1 p.2.1 p.2.2.1 p.2.2.2 := by unfold W;/-> ⊢ Continuous fun p => v p.1 p.2.1 p.2.2.1 p.2.2.2 - v p.2.1 p.1 p.2.2.1 p.2.2.2 + v p.2.2.1 p.1 p.2.1 p.2.2.2 - v p.2.2.2 p.1 p.2.1 p.2.2.1 -/ fun_prop
  have a:=K W wc fun x y z w=>by
    --> x y z w : X  ⊢ W y x z w = -W x y z w ∧ W x z y w = -W x y z w ∧ W x y w z = -W x y z w
    simp only [W];/-> ⊢ v y x z w - v x y z w + v z y x w - v w y x z = -(v x y z w - v y x z w + v z x y w - v w x y z) ∧ v x z y w - v z x y w + v y x z w - v w x z y = -(v x y z w - v y x z w + v z x y w - v w x y z) ∧ v x y w z - v y x w z + v w x y z - v z x y w = -(v x y z w - v y x z w + v z x y w - v w x y z) -/ exact ⟨by linarith [s z x y w,s w x y z],by linarith [s x y z w,t w x y z],by linarith [t x y z w,t y x z w]⟩
  --> a : (J4 fun x y z w => W x y z w * W x y z w) = 4 * J4 fun x y z w => v x y z w * W x y z w
  have b:=K ps Cx.fc A
  --> b : (J4 fun x y z w => W x y z w * ps x y z w) = 4 * J4 fun x y z w => v x y z w * ps x y z w
  have d:=L v h s t
  --> d : (J4 fun x y z w => W x y z w * v x y z w) = (J4 fun x y z w => v x y z w * v x y z w) - 3 * J4 fun x y z w => v x y z w * v y x z w
  clear_value W
  have:0≤J4 fun x y z w=>W x y z w*W x y z w+2*c*(W x y z w*ps x y z w)+c^2*ps x y z w^2 := Jp fun w=>Jp fun z=>Jp fun y=>Jp fun x=>by linarith [sq_nonneg (W x y z w+c*ps x y z w)]
  simp only [J4,ρ0,sq,mul_comm (v ..) (W ..)] at a b d this ⊢;jl at this;rw [b] at this;linarith
lemma a1s (i y z w):a1 i z y w= -a1 i y z w := by simp only [a1,fun x=>(A x y z w).2.1,mul_neg,Jn]
lemma a1t (i y z w):a1 i y w z= -a1 i y z w := by simp only [a1,fun x=>(A x y z w).2.2,mul_neg,Jn]
lemma a2t (i j z w):a2 i j w z= -a2 i j z w := by simp only [a2,a1t A i _ z w,mul_neg,Jn]
omit A in
lemma Jy (i j) (f:X→X→ℝ) (s:∀x y,f y x= -f x y) (h:Continuous fun p:X×X=>f p.1 p.2:=by fun_prop):∮∮y,ph i y*∮∮x,ph j x*f x y= -∮∮y,ph j y*∮∮x,ph i x*f x y := by
  rw [←Jx _ _ f h];simp only [←Jm,←Jn];je;rw [s];/-> x✝¹ x✝ : X  ⊢ ph j x✝¹ * (ph i x✝ * -f x✝ x✝¹) = -(ph j x✝¹ * (ph i x✝ * f x✝ x✝¹)) -/ ring
lemma a2s (i j z w):a2 j i z w= -a2 i j z w := Jy i j (fun x y=>ps x y z w) fun x y=>(A x y z w).1
lemma cQ:0≤ρ0-2*∑i∈range M,ρ1 i i+∑i∈range M,∑j∈range M,ρ2 i j i j := by
  have:=Jp fun w=>Jp fun z=>QQl le_rfl (fun x y=>ps x y z w) (by fun_prop) fun x y=>(A x y z w).1
  --> this : 0 ≤ ∮∮ (w : X) (z : X), ((∮∮ (y : X) (x : X), ps x y z w ^ 2) - 2 * ∑ i ∈ range M, ∮∮ (y : X), (∮∮ (x : X), ph i x * ps x y z w) ^ 2) + ∑ i ∈ range M, ∑ j ∈ range M, (∮∮ (y : X), ph j y * ∮∮ (x : X), ph i x * ps x y z w) ^ 2
  jl at this;simp only [ρ1,ρ2,←sq];exact this
lemma cP (h:4≤M) (z:∀i<4,∀j<4,∀k<4,∀l<4,[i,j,k,l].Nodup→a4 i j k l=0) (i) (m:i<4):3*∑j∈range 4,ρ2 i j i j≤2*ρ1 i i := by
  have a:=Jp fun w=>QQl h (fun y z=>a1 i y z w) (by fun_prop) fun _ _=>a1s A ..
  --> a : 0 ≤ ∮∮ (w : X), ((∮∮ (y : X) (x : X), a1 i x y w ^ 2) - 2 * ∑ i_1 ∈ range 4, ∮∮ (y : X), (∮∮ (x : X), ph i_1 x * a1 i x y w) ^ 2) + ∑ i_1 ∈ range 4, ∑ j ∈ range 4, (∮∮ (y : X), ph j y * ∮∮ (x : X), ph i_1 x * a1 i x y w) ^ 2
  have b:=sum_nonneg (s:=range 4) fun j _=>QQl h (fun z w=>a2 i j z w) (by fun_prop) fun _ _=>a2t A ..
  --> b : 0 ≤ ∑ i_1 ∈ range 4, (((∮∮ (y : X) (x : X), a2 i i_1 x y ^ 2) - 2 * ∑ i_2 ∈ range 4, ∮∮ (y : X), (∮∮ (x : X), ph i_2 x * a2 i i_1 x y) ^ 2) + ∑ i_2 ∈ range 4, ∑ j ∈ range 4, (∮∮ (y : X), ph j y * ∮∮ (x : X), ph i_2 x * a2 i i_1 x y) ^ 2)
  have p (i j k l):a4 j i k l= -a4 i j k l := by simp only [a4,a3,a2s A i j,mul_neg,Jn]
  have q (i j k l):a4 i k j l= -a4 i j k l := by
    have this (w):a3 i k j w= -a3 i j k w := Jy j k (fun y z=>a1 i y z w) fun _ _=>a1s A ..
    simp only [a4,this,mul_neg,Jn]
  have r (i j k l):a4 i j l k= -a4 i j k l := Jy k l (fun z w=>a2 i j z w) fun _ _=>a2t A ..
  have c:∑j∈range 4,∑k∈range 4,∑l∈range 4,a4 i j k l^2=0 := sum_eq_zero fun j a=>sum_eq_zero fun k b=>sum_eq_zero fun l c=>by
    --> j : ℕ;  a : j ∈ range 4;  k : ℕ;  b : k ∈ range 4;  l : ℕ;  c : l ∈ range 4  ⊢ a4 i j k l ^ 2 = 0
    rw [sq_eq_zero_iff];rw [mem_range] at a b c
    --> a : j < 4;  b : k < 4;  c : l < 4  ⊢ a4 i j k l = 0
    by_cases e:i=j∨i=k∨i=l∨j=k∨j=l∨k=l
    --> e : i = j ∨ i = k ∨ i = l ∨ j = k ∨ j = l ∨ k = l
    · have t:=And.intro (p i j k l) (And.intro (q i j k l) (And.intro (r i j k l) (And.intro (p i k j l) (And.intro (q i j l k) (p i l j k)))))
      --> t : a4 j i k l = -a4 i j k l ∧ a4 i k j l = -a4 i j k l ∧ a4 i j l k = -a4 i j k l ∧ a4 k i j l = -a4 i k j l ∧ a4 i l j k = -a4 i j l k ∧ a4 l i j k = -a4 i l j k
      rcases e with e|e|e|e|e|e <;> subst e <;> obtain ⟨_,_,_,_,_,_⟩:=t <;> linarith
    --> e : ¬(i = j ∨ i = k ∨ i = l ∨ j = k ∨ j = l ∨ k = l)
    exact z i m j a k b l c (by simp;/-> ⊢ (¬i = j ∧ ¬i = k ∧ ¬i = l) ∧ (¬j = k ∧ ¬j = l) ∧ ¬k = l -/ omega)
  jl at a;simp only [sum_add_distrib,sum_sub_distrib,←mul_sum,ρ1,ρ2,←sq,a4,a3,a2] at b c ⊢;linarith
lemma cG (Z:ℕ→ℕ→ℝ) (c:ℝ):0≤c^2*ρ0+8*(∑i∈range M,∑k∈range M,c*Z i k*ρ1 i k)+4*(∑i∈range M,∑k∈range M,∑p∈range M,Z p i*Z p k*ρ1 i k)-12*∑i∈range M,∑j∈range M,∑k∈range M,∑l∈range M,Z l i*Z j k*ρ2 i j k l := by
  obtain ⟨B,e⟩:∃B:ℕ→X→X→X→ℝ,∀p y z w,B p y z w=∑q∈range M,Z p q*a1 q y z w := ⟨_,fun _ _ _ _=>rfl⟩
  have bc (p z w):Continuous fun y=>B p y z w := by simp only [e];/-> ⊢ Continuous fun y => ∑ q ∈ range M, Z p q * a1 q y z w -/ fun_prop
  have g:=Gl A (fun x y z w=>∑p∈range M,B p y z w*ph p x) (by simp only [e];fun_prop) (fun x y z w=>by simp [e,a1s A _ y z]) (fun x y z w=>by simp [e,a1t A _ y z w]) c
  --> g : 0 ≤ ((c ^ 2 * ρ0 + 8 * c * J4 fun x y z w => (∑ p ∈ range M, B p y z w * ph p x) * ps x y z w) + 4 * J4 fun x y z w => (∑ p ∈ range M, B p y z w * ph p x) ^ 2) - 12 * J4 fun x y z w => (∑ p ∈ range M, B p y z w * ph p x) * ∑ p ∈ range M, B p x z w * ph p y
  have a:J4 (fun x y z w=>(∑p∈range M,B p y z w*ph p x)*ps x y z w)=∑i∈range M,∑k∈range M,Z i k*ρ1 i k := by
    simp only [J4,e,sum_mul,mul_assoc];jl;sc;congr 1;unfold ρ1;je;/-> i✝¹ : ℕ;  a✝¹ : i✝¹ ∈ range M;  i✝ : ℕ;  a✝ : i✝ ∈ range M;  x✝² x✝¹ x✝ : X  ⊢ a1 i✝ x✝ x✝¹ x✝² * ∮∮ (x : X), ph i✝¹ x * ps x x✝ x✝¹ x✝² = a1 i✝¹ x✝ x✝¹ x✝² * a1 i✝ x✝ x✝¹ x✝² -/ exact mul_comm ..
  have b:=Jp fun w=>Jp fun z=>Jp fun y=>sub_nonneg.2 (be1 le_rfl fun p=>B p y z w)
  --> b : 0 ≤ ∮∮ (w : X) (z : X) (y : X), ∑ i ∈ range M, B i y z w ^ 2 - ∮∮ (x : X), (∑ i ∈ range M, B i y z w * ph i x) ^ 2
  have t (p y z w):=(congrArg (·^2) (e p y z w)).trans (sqs ..)
  --> t : ∀ (p : ℕ) (y z w : X), B p y z w ^ 2 = ∑ i ∈ range M, ∑ k ∈ range M, Z p i * Z p k * (a1 i y z w * a1 k y z w)
  simp only [t] at b;simp only [e] at b;jl at b;rw [←sum_comm_cycle] at b
  --> b : 0 ≤ (∑ x ∈ range M, ∑ y ∈ range M, ∑ z ∈ range M, Z z x * Z z y * ∮∮ (x_1 : X) (x_2 : X) (x_3 : X), a1 x x_3 x_2 x_1 * a1 y x_3 x_2 x_1) - ∮∮ (x : X) (x_1 : X) (x_2 : X) (x_3 : X), (∑ x_4 ∈ range M, (∑ q ∈ range M, Z x_4 q * a1 q x_2 x_1 x) * ph x_4 x_3) ^ 2
  have u (z w):∮∮y,∮∮x,(∑p∈range M,B p y z w*ph p x)*∑p∈range M,B p x z w*ph p y=∑l∈range M,∑i∈range M,∑j∈range M,∑k∈range M,Z l i*Z j k*(a2 i j z w*a2 k l z w) := by
    trans ∮∮y,∮∮x,∑l∈range M,∑i∈range M,∑j∈range M,∑k∈range M,Z l i*Z j k*((ph j y*a1 i y z w)*(ph l x*a1 k x z w))
    --> ⊢ … = ∮∮ (y : X) (x : X), ∑ l ∈ range M, ∑ i ∈ range M, ∑ j ∈ range M, ∑ k ∈ range M, Z l i * Z j k * (ph j y * a1 i y z w * (ph l x * a1 k x z w))
    · je;rw [sum_mul];sc;rw [e,sum_mul,sum_mul];sc;simp only [e,sum_mul,mul_sum];sc;/-> i✝³ : ℕ;  a✝³ : i✝³ ∈ range M;  i✝² : ℕ;  a✝² : i✝² ∈ range M;  i✝¹ : ℕ;  a✝¹ : i✝¹ ∈ range M;  i✝ : ℕ;  a✝ : i✝ ∈ range M  ⊢ Z i✝³ i✝² * a1 i✝² x✝¹ z w * ph i✝³ x✝ * (Z i✝¹ i✝ * a1 i✝ x✝ z w * ph i✝¹ x✝¹) = Z i✝³ i✝² * Z i✝¹ i✝ * (ph i✝¹ x✝¹ * a1 i✝² x✝¹ z w * (ph i✝³ x✝ * a1 i✝ x✝ z w)) -/ ring
    --> ⊢ ∮∮ (y : X) (x : X), ∑ l ∈ range M, ∑ i ∈ range M, ∑ j ∈ range M, ∑ k ∈ range M, Z l i * Z j k * (ph j y * a1 i y z w * (ph l x * a1 k x z w)) = …
    jl;/-> ⊢ ∑ x ∈ range M, ∑ x_1 ∈ range M, ∑ x_2 ∈ range M, ∑ x_3 ∈ range M, Z x x_1 * Z x_2 x_3 * ∮∮ (x_4 : X), ph x_2 x_4 * a1 x_1 x_4 z w * ∮∮ (x_5 : X), ph x x_5 * a1 x_3 x_5 z w = … -/ simp only [Jr,a2]
  have d:J4 (fun x y z w=>(∑p∈range M,B p y z w*ph p x)*∑p∈range M,B p x z w*ph p y)=∑i∈range M,∑j∈range M,∑k∈range M,∑l∈range M,Z l i*Z j k*ρ2 i j k l := by
    simp only [J4,u];jl;rw [sum_comm];/-> ⊢ ∑ y ∈ range M, ∑ x ∈ range M, ∑ x_1 ∈ range M, ∑ x_2 ∈ range M, Z x y * Z x_1 x_2 * ∮∮ (x_3 : X) (x_4 : X), a2 y x_1 x_4 x_3 * a2 x_2 x x_4 x_3 = … -/ exact sum_congr rfl fun _ _=>sum_comm_cycle.symm
  rw [a,d] at g;simp only [mul_assoc c,←mul_sum _ _ c];simp only [J4,e,ρ1] at g ⊢;linarith

end Z
end
noncomputable section
namespace Z
open MeasureTheory Finset Numerics
open Real hiding sqrt
set_option maxHeartbeats 400000
set_option autoImplicit false
lemma rrs (x y):rr x y=rr y x := by unfold rr;sc;/-> i✝ : Fin 3;  a✝ : i✝ ∈ univ  ⊢ (y i✝ - x i✝) ^ 2 = (x i✝ - y i✝) ^ 2 -/ ring
lemma EGi (a:ℝ) {u v} (h:D u) (k:D v):Integrable fun p:X×X=>exp (-|a| *rr p.1 p.2)*(u p.1*v p.2) :=
  (h.int.mul_prod k.int).bdd_mul (c:=1) (Continuous.aestronglyMeasurable (by fun_prop)) (.of_forall fun p=>by simpa using mul_nonneg (abs_nonneg a) (rr0 p.1 p.2))
def EG (a:ℝ) (u v:X→ℝ) := ∫p:X×X,exp (-|a| *rr p.1 p.2)*(u p.1*v p.2)
lemma EGt {a:ℝ} (p:0≤a) {f g} (h:D (tp f)) (k:D (tp g)):EG a (tp f) (tp g)=∏i,∫s,f i s*∫t,exp (-a*(t-s)^2)*g i t := by
  refine (integral_prod _ (EGi a h k)).trans ?_
  --> ⊢ ∫ (x : X) (y : X), rexp (-|a| * rr (x, y).1 (x, y).2) * (tp f (x, y).1 * tp g (x, y).2) = …
  rw [←tpI,abs_of_nonneg p];congr 1;ext x
  --> x : X
  --> ⊢ ∫ (y : X), rexp (-a * rr (x, y).1 (x, y).2) * (tp f (x, y).1 * tp g (x, y).2) = tp (fun i s => …) x
  simp only [←integral_const_mul];conv_rhs=>rw [tp,←tpI]
  --> ⊢ ∫ (y : X), rexp (-a * rr x y) * (tp f x * tp g y) = ∫ (x_1 : X), tp (fun i a_1 => f i (x i) * (rexp (-a * (a_1 - x i) ^ 2) * g i a_1)) x_1
  simp only [tp,rr,mul_sum,exp_sum,prod_mul_distrib,mul_left_comm]
def EK (n:ℕ) (c a:ℕ→ℝ) (u v:X→ℝ) := ∑w∈range n,c w*EG (a w) u v
lemma EKc (n c a u v):EK n c a u v=EK n c a v u := by
  unfold EK;sc;congr 1;refine (integral_prod_swap _).symm.trans ?_
  --> a✝ : i✝ ∈ range n
  --> ⊢ ∫ (z : X × X), rexp (-|a i✝| * rr z.swap.1 z.swap.2) * (u z.swap.1 * v z.swap.2) ∂volume.prod volume = EG (a i✝) v u
  exact integral_congr_ae (.of_forall fun p=>by simp [rrs p.1,mul_comm])
lemma EKs {n c a v} {s:Finset ℕ} {b:ℕ→ℝ} {u:ℕ→X→ℝ} (h:∀i∈s,D (u i)) (k:D v):EK n c a (fun x=>∑i∈s,b i*u i x) v=∑i∈s,b i*EK n c a (u i) v := by
  simp only [EK,mul_sum];rw [sum_comm];sc
  --> a✝ : i✝ ∈ range n
  --> ⊢ c i✝ * EG (a i✝) (fun x => ∑ i ∈ s, b i * u i x) v = ∑ x ∈ s, b x * (c i✝ * EG (a i✝) (u x) v)
  simp only [EG,←integral_const_mul]
  --> ⊢ ∫ (a_1 : X × X), c i✝ * (rexp (-|a i✝| * rr a_1.1 a_1.2) * ((∑ i ∈ s, b i * u i a_1.1) * v a_1.2)) = ∑ x ∈ s, ∫ (a_1 : X × X), b x * (c i✝ * (rexp (-|a i✝| * rr a_1.1 a_1.2) * (u x a_1.1 * v a_1.2)))
  rw [←integral_finset_sum _ fun i m=>((EGi _ (h i m) k).const_mul _).const_mul _]
  --> ⊢ … = ∫ (a_1 : X × X), ∑ i ∈ s, b i * (c i✝ * (rexp (-|a i✝| * rr a_1.1 a_1.2) * (u i a_1.1 * v a_1.2)))
  congr 1;ext p;simp only [sum_mul,mul_sum];sc;/-> a✝¹ : i✝¹ ∈ range n;  p : X × X;  a✝ : i✝ ∈ s  ⊢ c i✝¹ * (rexp (-|a i✝¹| * rr p.1 p.2) * (b i✝ * u i✝ p.1 * v p.2)) = b i✝ * (c i✝¹ * (rexp (-|a i✝¹| * rr p.1 p.2) * (u i✝ p.1 * v p.2))) -/ ring
lemma EKr {n c a v} {s:Finset ℕ} {b:ℕ→ℝ} {u:ℕ→X→ℝ} (h:∀i∈s,D (u i)) (k:D v):EK n c a v (fun x=>∑i∈s,b i*u i x)=∑i∈s,b i*EK n c a v (u i) := by
  rw [EKc,EKs h k];sc;/-> a✝ : i✝ ∈ s  ⊢ b i✝ * EK n c a (u i✝) v = b i✝ * EK n c a v (u i✝) -/ rw [EKc]
lemma EKi {n} (c) {a:ℕ→ℝ} (p:∀w<n,0≤a w) {u v} (h:D u) (k:D v):
    Integrable (fun p:X×X=>(∑w∈range n,c w*exp (-a w*rr p.1 p.2))*(u p.1*v p.2))∧∫p:X×X,(∑w∈range n,c w*exp (-a w*rr p.1 p.2))*(u p.1*v p.2)=EK n c a u v := by
  have this (r t:ℝ):(∑w∈range n,c w*exp (-a w*r))*t=∑w∈range n,c w*(exp (-|a w| *r)*t) := by
    rw [sum_mul];/-> ⊢ ∑ i ∈ range n, c i * rexp (-a i * r) * t = ∑ w ∈ range n, c w * (rexp (-|a w| * r) * t) -/ exact sum_congr rfl fun w m=>by rw [abs_of_nonneg (p w (mem_range.1 m)),mul_assoc]
  have I (w) (_:w∈range n):=(EGi (a w) h k).const_mul (c w)
  --> I : ∀ w ∈ range n, Integrable (fun x => c w * (rexp (-|a w| * rr x.1 x.2) * (u x.1 * v x.2))) volume
  simp only [this];/-> ⊢ Integrable (fun p => ∑ w ∈ range n, c w * (rexp (-|a w| * rr p.1 p.2) * (u p.1 * v p.2))) volume ∧ ∫ (p : X × X), ∑ w ∈ range n, c w * (rexp (-|a w| * rr p.1 p.2) * (u p.1 * v p.2)) = EK n c a u v -/ exact ⟨integrable_finset_sum _ I,by simp only [integral_finset_sum _ I,integral_const_mul,EK,EG]⟩
def HI {α} [MeasureSpace α] (f:α→ℝ) (v:ℝ) := Integrable f∧∫x,f x=v
section
variable {α:Type} [MeasureSpace α] {f g:α→ℝ} {a b:ℝ}
lemma HI.to (h:HI f a) (e:∀x,f x=g x) (k:a=b):HI g b := funext e▸k▸h
lemma HI.add (h:HI f a) (k:HI g b):HI (fun x=>f x+g x) (a+b) := ⟨h.1.add k.1,by rw [integral_add h.1 k.1,h.2,k.2]⟩
lemma HI.sub (h:HI f a) (k:HI g b):HI (fun x=>f x-g x) (a-b) := ⟨h.1.sub k.1,by rw [integral_sub h.1 k.1,h.2,k.2]⟩
lemma HI.mul (h:HI f a) (c):HI (fun x=>c*f x) (c*a) := ⟨h.1.const_mul c,by rw [integral_const_mul,h.2]⟩
lemma HI.sum {ι} (s:Finset ι) {f:ι→α→ℝ} {a:ι→ℝ} (h:∀i∈s,HI (f i) (a i)):HI (fun x=>∑i∈s,f i x) (∑i∈s,a i) := …  -- left out, as it's much like another proof
end
def gm (a b:ℝ) (n:ℕ) := ∫t,pg (PX^n) a b t
lemma gmr {a} (h:0<a) (b n):gm a b (n+1)=(b*gm a b n+n*gm a b (n-1))/(2*a) := by
  have I (n):HI (pg (PX^n) a b) (gm a b n) := ⟨pgi _ h _,rfl⟩
  have:=(((((I n).mul b).add ((I (n-1)).mul n)).sub ((I (n+1)).mul (2*a))).to (g:=pg (dP a b (PX^n)) a b) (fun t=>by simp [pg,dP,Polynomial.derivative_X_pow];ring) rfl).2
  --> this : ∫ (x : ℝ), pg (dP a b (PX ^ n)) a b x = b * gm a b n + ↑n * gm a b (n - 1) - 2 * a * gm a b (n + 1)
  rw [pg0 _ h] at this;field_simp;/-> this : 0 = b * gm a b n + ↑n * gm a b (n - 1) - 2 * a * gm a b (n + 1)  ⊢ gm a b (n + 1) * 2 * a = b * gm a b n + ↑n * gm a b (n - 1) -/ linarith
lemma gm0 {a} (h:0<a) (b):gm a b 0=m0 a b := by simp [gm,pg1 h]
lemma K1e (a:0<aw) {w} (b:0≤ka w) (l):∀k,k+l≤64→HI (fun s=>pg (PX^k) (2*aw+ka w) 0 s*gm (2*aw+ka w) (2*ka w*s) l) (K1 w l k) := by
  have p:0<2*aw+ka w := by positivity
  have q:0<2*aw+ka w-ka w^2/(2*aw+ka w) := by rw [sub_pos,div_lt_iff₀ p];/-> ⊢ ka w ^ 2 < (2 * aw + ka w) * (2 * aw + ka w) -/ nlinarith
  have m (k):gm (2*aw+ka w-ka w^2/(2*aw+ka w)) 0 k=Km w k := by
    induction k using Nat.strong_induction_on with | _ k h=>
    --> h : ∀ m < k, gm (2 * aw + ka w - ka w ^ 2 / (2 * aw + ka w)) 0 m = Km w m
    rw [Km];rcases k with _|_|k
    --> h : ∀ m < 0, gm (2 * aw + ka w - ka w ^ 2 / (2 * aw + ka w)) 0 m = Km w m
    --> ⊢ gm … 0 0 = if 0 = 0 then m0 (2 * aw + ka w - ka w ^ 2 / (2 * aw + ka w)) 0 else if 0 = 1 then 0 else ↑(0 - 1) * Km w (0 - 2) / (2 * (2 * aw + ka w - ka w ^ 2 / (2 * aw + ka w)))
    · simp [gm0 q]
    --> h : ∀ m < 0 + 1, gm (2 * aw + ka w - ka w ^ 2 / (2 * aw + ka w)) 0 m = Km w m
    --> ⊢ gm … 0 (0 + 1) = if 0 + 1 = 0 then m0 (2 * aw + ka w - ka w ^ 2 / (2 * aw + ka w)) 0 else if 0 + 1 = 1 then 0 else ↑(0 + 1 - 1) * Km w (0 + 1 - 2) / (2 * (2 * aw + ka w - ka w ^ 2 / (2 * aw + ka w)))
    · simp [gmr q]
    --> h : ∀ m < k + 1 + 1, gm (2 * aw + ka w - ka w ^ 2 / (2 * aw + ka w)) 0 m = Km w m
    --> ⊢ gm … 0 (k + 1 + 1) = if k + 1 + 1 = 0 then m0 (2 * aw + ka w - ka w ^ 2 / (2 * aw + ka w)) 0 else if k + 1 + 1 = 1 then 0 else ↑(k + 1 + 1 - 1) * Km w (k + 1 + 1 - 2) / (2 * (2 * aw + ka w - ka w ^ 2 / (2 * aw + ka w)))
    rw [gmr q];/-> ⊢ (0 * gm … 0 (k + 1) + ↑(k + 1) * gm … 0 (k + 1 - 1)) / … = if k + 1 + 1 = 0 then m0 (2 * aw + ka w - ka w ^ 2 / (2 * aw + ka w)) 0 else if k + 1 + 1 = 1 then 0 else ↑(k + 1 + 1 - 1) * Km w (k + 1 + 1 - 2) / (2 * (2 * aw + ka w - ka w ^ 2 / (2 * aw + ka w))) -/ simp [h k (by omega)]
  induction l using Nat.strong_induction_on with | _ l h=>
  --> h : ∀ m < l, ∀ (k : ℕ), k + m ≤ 64 → HI (fun s => pg (PX ^ k) (2 * aw + ka w) 0 s * gm (2 * aw + ka w) (2 * ka w * s) m) (K1 w m k)
  intro k c;rw [K1,if_neg (by omega)];rcases l with _|l
  --> k : ℕ
  --> h : ∀ m < 0, ∀ (k : ℕ), k + m ≤ 64 → HI (fun s => pg (PX ^ k) (2 * aw + ka w) 0 s * gm (2 * aw + ka w) (2 * ka w * s) m) (K1 w m k)
  --> c : k + 0 ≤ 64
  --> ⊢ HI (fun s => pg (PX ^ k) (2 * aw + ka w) 0 s * gm (2 * aw + ka w) (2 * ka w * s) 0) (if 0 = 0 then √(π / (2 * aw + ka w)) * Km w k else (2 * ka w * K1 w (0 - 1) (k + 1) + ↑(0 - 1) * K1 w (0 - 2) k) / (2 * (2 * aw + ka w)))
  · refine (HI.mul ⟨pgi _ q 0,m k⟩ √(π/(2*aw+ka w))).to (fun s=>?_) (by simp)
    --> s : ℝ  ⊢ √(π / (2 * aw + ka w)) * pg (PX ^ k) (2 * aw + ka w - ka w ^ 2 / (2 * aw + ka w)) 0 s = …
    simp only [gm0 p,m0,pg];rw [mul_left_comm (_*_),mul_assoc _ (exp _),←exp_add];congr 3;field_simp;/-> ⊢ s * (-(((2 * aw + ka w) ^ 2 - ka w ^ 2) * s) + (2 * aw + ka w) * 0) * 4 = s * ((2 * aw + ka w) * (-((2 * aw + ka w) * s) + 0) * 4 + 2 ^ 2 * ka w ^ 2 * s) -/ ring
  --> k : ℕ;  h : ∀ m < l + 1, …;  c : k + (l + 1) ≤ 64
  --> ⊢ HI (fun s => pg (PX ^ k) (2 * aw + ka w) 0 s * gm (2 * aw + ka w) (2 * ka w * s) (l + 1)) (if l + 1 = 0 then √(π / (2 * aw + ka w)) * Km w k else (2 * ka w * K1 w (l + 1 - 1) (k + 1) + ↑(l + 1 - 1) * K1 w (l + 1 - 2) k) / (2 * (2 * aw + ka w)))
  refine ((((h l (by omega) (k+1) (by omega)).mul (2*ka w)).add ((h (l-1) (by omega) k (by omega)).mul l)).mul (2*(2*aw+ka w))⁻¹).to (fun s=>?_) ?_
  --> s : ℝ
  --> ⊢ (2 * (2 * aw + ka w))⁻¹ * (2 * ka w * (pg (PX ^ (k + 1)) (2 * aw + ka w) 0 s * gm (2 * aw + ka w) (2 * ka w * s) l) + ↑l * (pg (PX ^ k) (2 * aw + ka w) 0 s * gm (2 * aw + ka w) (2 * ka w * s) (l - 1))) = …
  · rw [gmr p,div_eq_mul_inv];simp [pg];/-> ⊢ (2 * aw + ka w)⁻¹ * 2⁻¹ * (2 * ka w * (s ^ (k + 1) * rexp ((-ka w + -(2 * aw)) * s ^ 2) * gm (2 * aw + ka w) (2 * ka w * s) l) + ↑l * (s ^ k * rexp ((-ka w + -(2 * aw)) * s ^ 2) * …)) = s ^ k * rexp ((-ka w + -(2 * aw)) * s ^ 2) * ((2 * ka w * s * gm (2 * aw + ka w) (2 * ka w * s) l + ↑l * gm (2 * aw + ka w) (2 * ka w * s) (l - 1)) * ((2 * aw + ka w)⁻¹ * 2⁻¹)) -/ ring
  --> ⊢ (2 * (2 * aw + ka w))⁻¹ * (2 * ka w * K1 w l (k + 1) + ↑l * K1 w (l - 1) k) = if l + 1 = 0 then √(π / (2 * aw + ka w)) * Km w k else …
  rw [inv_mul_eq_div];/-> ⊢ … / (2 * (2 * aw + ka w)) = … -/ simp
def mn (a:ℝ) (e:ℕ→ℕ) := tp fun d=>pg (PX^e d) a 0
lemma mnD {a} (h:0<a) (e):D (mn a e) := tpD fun _=>pgD _ h _
lemma mnE (a:0<aw) {w} (b:0≤ka w) {e f:ℕ→ℕ} (h:∀d<3,e d+f d≤64):EG (ka w) (mn (2*aw) e) (mn (2*aw) f)=∏d∈range 3,K1 w (f d) (e d) := by
  refine (EGt b (mnD (by positivity) e) (mnD (by positivity) f)).trans ?_
  --> ⊢ ∏ i, ∫ (s : ℝ), pg (PX ^ e ↑i) (2 * aw) 0 s * ∫ (t : ℝ), rexp (-ka w * (t - s) ^ 2) * pg (PX ^ f ↑i) (2 * aw) 0 t = ∏ d ∈ range 3, K1 w (f d) (e d)
  rw [prod_range];refine prod_congr rfl fun d _=>?_
  --> d : Fin 3;  x✝ : d ∈ univ
  --> ⊢ ∫ (s : ℝ), pg (PX ^ e ↑d) (2 * aw) 0 s * ∫ (t : ℝ), rexp (-ka w * (t - s) ^ 2) * pg (PX ^ f ↑d) (2 * aw) 0 t = K1 w (f ↑d) (e ↑d)
  rw [←(K1e a b _ _ (h d d.2)).2];simp only [gm,←integral_const_mul];congr 1;ext s;congr 1;ext t
  --> s t : ℝ
  --> ⊢ pg (PX ^ e ↑d) (2 * aw) 0 s * (rexp (-ka w * (t - s) ^ 2) * pg (PX ^ f ↑d) (2 * aw) 0 t) = pg (PX ^ e ↑d) (2 * aw + ka w) 0 s * pg (PX ^ f ↑d) (2 * aw + ka w) (2 * ka w * s) t
  simp only [pg];rw [mul_left_comm (exp _),mul_mul_mul_comm,mul_mul_mul_comm _ (exp _)];simp only [←exp_add];congr 2;/-> ⊢ -(2 * aw) * s ^ 2 + 0 * s + (-ka w * (t - s) ^ 2 + (-(2 * aw) * t ^ 2 + 0 * t)) = -(2 * aw + ka w) * s ^ 2 + 0 * s + (-(2 * aw + ka w) * t ^ 2 + 2 * ka w * s * t) -/ ring

end Z
end
noncomputable section
namespace Z
open MeasureTheory Finset Numerics
open Real hiding sqrt
set_option maxHeartbeats 400000
set_option autoImplicit false
lemma rfM (d):MeasurePreserving (rf d) := volume_preserving_pi (f:=fun i (t:ℝ)=>sg d i*t) fun i=>by
  --> ⊢ MeasurePreserving (fun t => sg d i * t) volume volume
  unfold sg;split_ifs
  --> h✝ : i = d  ⊢ MeasurePreserving (fun t => -1 * t) volume volume
  · simpa using Measure.measurePreserving_neg (volume:Measure ℝ)
  --> h✝ : ¬i = d  ⊢ MeasurePreserving (fun t => 1 * t) volume volume
  simp only [one_mul];exact .id _
lemma cce (i j k l):cc i j=cc k l↔(cl i+cl j+cl k+cl l)%2=0∧(cl i/2+cl j/2+cl k/2+cl l/2)%2=0 := by
  have h (a b c d:ℕ):a%2+2*(b%2)=c%2+2*(d%2)↔(a+c)%2=0∧(b+d)%2=0 := by
    rw [Nat.add_mod a,Nat.add_mod b]
    --> ⊢ a % 2 + 2 * (b % 2) = c % 2 + 2 * (d % 2) ↔ (a % 2 + c % 2) % 2 = 0 ∧ (b % 2 + d % 2) % 2 = 0
    rcases a.mod_two_eq_zero_or_one with p|p <;> rcases b.mod_two_eq_zero_or_one with q|q <;> rcases c.mod_two_eq_zero_or_one with r|r <;> rcases d.mod_two_eq_zero_or_one with s|s <;> rw [p,q,r,s] <;> decide
  unfold cc xr;rw [h];/-> ⊢ (cl i + cl j + (cl k + cl l)) % 2 = 0 ∧ (cl i / 2 + cl j / 2 + (cl k / 2 + cl l / 2)) % 2 = 0 ↔ … -/ simp only [add_assoc]
lemma cc4 (i j):cc i j<4 := by unfold cc xr;/-> ⊢ (cl i + cl j) % 2 + 2 * ((cl i / 2 + cl j / 2) % 2) < 4 -/ omega
variable [Fact Facts]
def oo (i j:ℕ) (x:X) := (orb i).1 x*(orb j).1 x
lemma ooD (i j):D (oo i j) := (dD _).mul (dD _).t
lemma orf {i} (h:i<M) {d} (k:d≠0) (x):(orb i).1 (rf d x)=(-1)^(cl i/d.1)*(orb i).1 x := congrArg (·.1 x) ((mCS _ _).1 (orbC h) d k)
lemma osm {i} (h:i<Ms) (x):(orb i).1 x=∑a∈range (ln i),P1 i a*mn aw (oe i a) x := by
  simp only [orb,Submodule.coe_sum,Finset.sum_apply];refine sum_congr rfl fun a m=>?_
  --> a : ℕ;  m : a ∈ range (ln i)
  --> ⊢ ↑(P1 i a • bb (cl i) (ob i a) + P2 i a • Hm (bb (cl i) (ob i a))) x = P1 i a * mn aw (oe i a) x
  obtain ⟨p,q⟩:=F_sm i h a (mem_range.1 m)
  --> p : P2 i a = 0
  --> q : ∀ d < 3, nt d (ix (cl i) (ob i a) d) = 1 ∧ pa (op i a d) = aw ∧ pb (op i a d) = 0 ∧ dg (op i a d) = oe i a d ∧ ∀ k < oe i a d + 1, pc (op i a d) k = ↑(de k (oe i a d))
  have e (d:Fin 3) (t):f1 d (ix (cl i) (ob i a) d) 0 t=pg (PX^oe i a d) aw 0 t := by
    obtain ⟨n,b,c,e,f⟩:=q d d.2
    --> n : nt (↑d) (ix (cl i) (ob i a) ↑d) = 1;  b : pa (op i a ↑d) = aw;  c : pb (op i a ↑d) = 0
    --> e : dg (op i a ↑d) = oe i a ↑d;  f : ∀ k < oe i a ↑d + 1, pc (op i a ↑d) k = ↑(de k (oe i a ↑d))
    have:PP (op i a d)=PX^oe i a d := by
      ext k;rw [PPc,c0,e,c,Polynomial.coeff_X_pow]
      --> k : ℕ
      --> ⊢ (if k ≤ oe i a ↑d then pc (op i a ↑d) k * rexp (-0 ^ 2 / (4 * pa (op i a ↑d))) else 0) = if k = oe i a ↑d then 1 else 0
      by_cases z:k≤oe i a d
      --> z : k ≤ oe i a ↑d
      · simp [z,f k (by omega),de]
      --> z : ¬k ≤ oe i a ↑d
      rw [if_neg z,if_neg (by omega)]
    unfold op at b c this;/-> b : pa (fp (↑d) (ix (cl i) (ob i a) ↑d) 0) = aw;  c : pb (fp (↑d) (ix (cl i) (ob i a) ↑d) 0) = 0;  this : PP (fp (↑d) (ix (cl i) (ob i a) ↑d) 0) = PX ^ oe i a ↑d -/ simp [f1,n,PM,b,c,this]
  have z (d:Fin 3):d.1≠3 := by omega
  simp [p,bb,bs,mn,tp,de,z,e]
lemma ooe {i j} (h:i<Ms) (k:j<Ms):oo i j=fun x=>∑m∈range (nm (cc i j)),Dn i j (mo (cc i j) m 0) (mo (cc i j) m 1) (mo (cc i j) m 2)*mn (2*aw) (mo (cc i j) m) x := by
  ext x;rw [oo,osm h,osm k,sum_mul_sum]
  --> x : X
  --> ⊢ ∑ i_1 ∈ range (ln i), ∑ j_1 ∈ range (ln j), P1 i i_1 * mn aw (oe i i_1) x * (P1 j j_1 * mn aw (oe j j_1) x) = …
  have e (x y z):Dn i j x y z=∑a∈range (ln i),∑b∈range (ln j),if x=oe i a 0+oe j b 0∧y=oe i a 1+oe j b 1∧z=oe i a 2+oe j b 2 then P1 i a*P1 j b else 0 := by
    unfold Dn;sc;split_ifs
    --> a✝ : i✝ ∈ range (ln i);  h✝ : oe i i✝ 0 ≤ x ∧ oe i i✝ 1 ≤ y ∧ oe i i✝ 2 ≤ z
    --> ⊢ P1 i i✝ * Cb j (x - oe i i✝ 0) (y - oe i i✝ 1) (z - oe i i✝ 2) = ∑ b ∈ range (ln j), if x = oe i i✝ 0 + oe j b 0 ∧ y = oe i i✝ 1 + oe j b 1 ∧ z = oe i i✝ 2 + oe j b 2 then P1 i i✝ * P1 j b else 0
    · simp only [Cb,mul_sum,mul_ite,mul_zero];sc;/-> a✝¹ : i✝¹ ∈ range (ln i);  h✝ : oe i i✝¹ 0 ≤ x ∧ oe i i✝¹ 1 ≤ y ∧ oe i i✝¹ 2 ≤ z;  a✝ : i✝ ∈ range (ln j)  ⊢ (if oe j i✝ 0 = x - oe i i✝¹ 0 ∧ oe j i✝ 1 = y - oe i i✝¹ 1 ∧ oe j i✝ 2 = z - oe i i✝¹ 2 then P1 i i✝¹ * P1 j i✝ else 0) = if x = oe i i✝¹ 0 + oe j i✝ 0 ∧ y = oe i i✝¹ 1 + oe j i✝ 1 ∧ z = oe i i✝¹ 2 + oe j i✝ 2 then P1 i i✝¹ * P1 j i✝ else 0 -/ exact if_congr (by omega) rfl rfl
    --> a✝ : i✝ ∈ range (ln i);  h✝ : ¬(oe i i✝ 0 ≤ x ∧ oe i i✝ 1 ≤ y ∧ oe i i✝ 2 ≤ z)
    --> ⊢ 0 = ∑ b ∈ range (ln j), if x = oe i i✝ 0 + oe j b 0 ∧ y = oe i i✝ 1 + oe j b 1 ∧ z = oe i i✝ 2 + oe j b 2 then P1 i i✝ * P1 j b else 0
    exact (sum_eq_zero fun _ _=>if_neg (by omega)).symm
  simp only [e,sum_mul];rw [←sum_comm_cycle];refine sum_congr rfl fun a p=>sum_congr rfl fun b q=>?_
  --> a : ℕ;  p : a ∈ range (ln i);  b : ℕ;  q : b ∈ range (ln j)
  --> ⊢ P1 i a * mn aw (oe i a) x * (P1 j b * mn aw (oe j b) x) = ∑ z ∈ range (nm (cc i j)), (if mo (cc i j) z 0 = oe i a 0 + oe j b 0 ∧ mo (cc i j) z 1 = oe i a 1 + oe j b 1 ∧ mo (cc i j) z 2 = oe i a 2 + oe j b 2 then P1 i a * P1 j b else 0) * mn (2 * aw) (mo (cc i j) z) x
  obtain ⟨u,v⟩:=F_ma i h j k a (mem_range.1 p) b (mem_range.1 q)
  --> u : ma i j a b < nm (cc i j);  v : ∀ d < 3, mo (cc i j) (ma i j a b) d = oe i a d + oe j b d
  rw [sum_eq_single_of_mem _ (mem_range.2 u)]
  --> ⊢ … = (if mo (cc i j) (ma i j a b) 0 = oe i a 0 + oe j b 0 ∧ mo (cc i j) (ma i j a b) 1 = oe i a 1 + oe j b 1 ∧ mo (cc i j) (ma i j a b) 2 = oe i a 2 + oe j b 2 then P1 i a * P1 j b else 0) * mn (2 * aw) (mo (cc i j) (ma i j a b)) x
  · simp [v,mn,tp,Fin.prod_univ_three,pg,two_mul,add_mul,exp_add];ring
  --> ⊢ ∀ b_1 ∈ range (nm (cc i j)), b_1 ≠ ma i j a b → (if mo (cc i j) b_1 0 = oe i a 0 + oe j b 0 ∧ mo (cc i j) b_1 1 = oe i a 1 + oe j b 1 ∧ mo (cc i j) b_1 2 = oe i a 2 + oe j b 2 then P1 i a * P1 j b else 0) * mn (2 * aw) (mo (cc i j) b_1) x = 0
  intro m c n;rw [if_neg,zero_mul];rintro ⟨r,s,t⟩
  --> m : ℕ;  c : m ∈ range (nm (cc i j));  n : m ≠ ma i j a b;  r : mo (cc i j) m 0 = oe i a 0 + oe j b 0
  --> s : mo (cc i j) m 1 = oe i a 1 + oe j b 1;  t : mo (cc i j) m 2 = oe i a 2 + oe j b 2  ⊢ False
  have:=F_mi _ (cc4 i j) m (mem_range.1 c);rw [r,s,t] at this;/-> this : mi (oe i a 0 + oe j b 0) (oe i a 1 + oe j b 1) (oe i a 2 + oe j b 2) = m -/ exact n this.symm
lemma ood {i j} (h:i<Ms) (k:j<Ms):oo i j=fun x=>∑m∈range (nm (cc i j)),DD (cc i j) (di i j) m*mn (2*aw) (mo (cc i j) m) x := by
  rcases (F_di i h j k).2 with ⟨a,b⟩|⟨a,b⟩ <;> simp only [DD,a,b]
  --> a : d1 (cc i j) (di i j) = i;  b : d2 (cc i j) (di i j) = j
  --> ⊢ oo i j = fun x => ∑ x_1 ∈ range (nm (cc i j)), Dn i j (mo (cc i j) x_1 0) (mo (cc i j) x_1 1) (mo (cc i j) x_1 2) * mn (2 * aw) (mo (cc i j) x_1) x
  · exact ooe h k
  --> a : d1 (cc i j) (di i j) = j;  b : d2 (cc i j) (di i j) = i
  --> ⊢ oo i j = fun x => ∑ x_1 ∈ range (nm (cc i j)), Dn j i (mo (cc i j) x_1 0) (mo (cc i j) x_1 1) (mo (cc i j) x_1 2) * mn (2 * aw) (mo (cc i j) x_1) x
  rw [show cc i j=cc j i by unfold cc xr;omega,←ooe k h];ext x;/-> x : X  ⊢ oo i j x = oo j i x -/ exact mul_comm ..
lemma ERe {i j k l} (a:i<Ms) (b:j<Ms) (c:k<Ms) (d:l<Ms):EK 17 kc ka (oo i j) (oo k l)=ER i j k l := by
  have m:=mnD (mul_pos two_pos F_aw.1)
  --> m : ∀ (e : ℕ → ℕ), D (mn (2 * aw) e)
  have L {i j k l} (a:i<Ms) (b:j<Ms) (c:k<Ms) (d:l<Ms) (e:cc i j=cc k l) (o:di k l≤di i j):EK 17 kc ka (oo i j) (oo k l)=EE (cc i j) (di i j) (di k l) := by
    have n:=(F_di i a j b).1
    --> n : di i j < nd (cc i j)
    rw [ood a b,EKs (fun _ _=>m _) (ooD _ _),EE,if_pos ⟨o,n⟩];refine sum_congr rfl fun p h=>?_
    --> p : ℕ;  h : p ∈ range (nm (cc i j))
    --> ⊢ DD (cc i j) (di i j) p * EK 17 kc ka (mn (2 * aw) (mo (cc i j) p)) (oo k l) = DD (cc i j) (di i j) p * DK (cc i j) (di k l) p
    rw [mem_range] at h
    --> h : p < nm (cc i j)
    rw [ood c d,EKr (fun _ _=>m _) (m _),DK,if_pos (by omega),←e,DKf];congr 1
    --> ⊢ ∑ i_1 ∈ range (nm (cc i j)), DD (cc i j) (di k l) i_1 * EK 17 kc ka (mn (2 * aw) (mo (cc i j) p)) (mn (2 * aw) (mo (cc i j) i_1)) = ∑ n ∈ range (kn (cc i j) p), DD (cc i j) (di k l) (k0 (cc i j) p + n) * KK (cc i j) p (k0 (cc i j) p + n)
    have S:=cc4 i j;generalize cc i j=s at h S
    --> s : ℕ;  h : p < nm s;  S : s < 4
    --> ⊢ ∑ i ∈ range (nm s), DD s (di k l) i * EK 17 kc ka (mn (2 * aw) (mo s p)) (mn (2 * aw) (mo s i)) = ∑ n ∈ range (kn s p), DD s (di k l) (k0 s p + n) * KK s p (k0 s p + n)
    obtain ⟨u,v⟩:=F_kz s S p h
    --> u : k0 s p + kn s p ≤ nm s;  v : ∀ n < nm s, k0 s p ≤ n ∧ n < k0 s p + kn s p ∨ KK s p n = 0
    trans ∑q∈range (nm s),DD s (di k l) q*KK s p q
    --> ⊢ … = ∑ q ∈ range (nm s), DD s (di k l) q * KK s p q
    · refine sum_congr rfl fun q g=>congrArg _ (sum_congr rfl fun w r=>congrArg _ (mnE F_aw.1 (F_k w (mem_range.1 r)).1 fun d t=>?_))
      --> q : ℕ;  g : q ∈ range (nm s);  w : ℕ;  r : w ∈ range 17;  d : ℕ;  t : d < 3
      --> ⊢ mo s p d + mo s q d ≤ 64
      linarith [F_mo s S p h d t,F_mo s S q (mem_range.1 g) d t]
    --> ⊢ ∑ q ∈ range (nm s), DD s (di k l) q * KK s p q = …
    rw [←sum_subset (s₁:=Ico (k0 s p) (k0 s p+kn s p)) (by intro x;simp;omega) fun q g t=>by rw [(v q (mem_range.1 g)).resolve_left (by rwa [mem_Ico] at t),mul_zero],sum_Ico_eq_sum_range];/-> ⊢ ∑ k_1 ∈ range (k0 s p + kn s p - k0 s p), DD s (di k l) (k0 s p + k_1) * KK s p (k0 s p + k_1) = … -/ simp
  unfold ER;split_ifs with e o
  --> e : cc i j = cc k l;  o : di k l ≤ di i j
  --> ⊢ EK 17 kc ka (oo i j) (oo k l) = EE (cc i j) (di i j) (di k l)
  · exact L a b c d e o
  --> e : cc i j = cc k l;  o : ¬di k l ≤ di i j
  --> ⊢ EK 17 kc ka (oo i j) (oo k l) = EE (cc k l) (di k l) (di i j)
  · rw [EKc];/-> ⊢ EK 17 kc ka (oo k l) (oo i j) = EE (cc k l) (di k l) (di i j) -/ exact L c d a b e.symm (by omega)
  --> e : ¬cc i j = cc k l  ⊢ EK 17 kc ka (oo i j) (oo k l) = 0
  have R {i j} (a:i<Ms) (b:j<Ms) {d} (k:d≠0) (x):oo i j (rf d x)=(-1)^(cc i j/d.1)*oo i j x := by
    have:(-1:ℝ)^(cc i j/d.1)=(-1)^(cl i/d.1+cl j/d.1) := by
      rw [neg_one_pow_eq_pow_mod_two,neg_one_pow_eq_pow_mod_two (_+_)];congr 1;/-> ⊢ cc i j / ↑d % 2 = (cl i / ↑d + cl j / ↑d) % 2 -/ fin_cases d <;> simp [cc,xr] <;> omega
    rw [oo,oo,this,orf (a.trans_le F_aw.2.2) k,orf (b.trans_le F_aw.2.2) k];/-> ⊢ (-1) ^ (cl i / ↑d) * ↑(orb i) x * ((-1) ^ (cl j / ↑d) * ↑(orb j) x) = (-1) ^ (cl i / ↑d + cl j / ↑d) * (↑(orb i) x * ↑(orb j) x) -/ ring
  obtain ⟨t,n,z⟩:=(by decide:∀s:ℕ,s<4→∀r:ℕ,r<4→s≠r→∃t:Fin 3,t≠0∧Odd (s/t.1+r/t.1)) _ (cc4 i j) _ (cc4 k l) e
  --> t : Fin 3;  n : t ≠ 0;  z : Odd (cc i j / ↑t + cc k l / ↑t)
  refine sum_eq_zero fun w _=>mul_eq_zero_of_right _ (CharZero.eq_neg_self_iff.1 ?_)
  --> w : ℕ;  x✝ : w ∈ range 17  ⊢ EG (ka w) (oo i j) (oo k l) = -EG (ka w) (oo i j) (oo k l)
  unfold EG;rw [←integral_neg]
  --> ⊢ ∫ (p : X × X), rexp (-|ka w| * rr p.1 p.2) * (oo i j p.1 * oo k l p.2) = ∫ (a : X × X), -(rexp (-|ka w| * rr a.1 a.2) * (oo i j a.1 * oo k l a.2))
  refine (((rfM t).prod (rfM t)).integral_comp ((rH t).prodCongr (rH t)).measurableEmbedding _).symm.trans (integral_congr_ae (.of_forall fun p=>?_))
  --> p : X × X
  --> ⊢ (fun x => rexp (-|ka w| * rr (Prod.map (⇑(rf t)) (⇑(rf t)) x).1 (Prod.map (⇑(rf t)) (⇑(rf t)) x).2) * (oo i j (Prod.map (⇑(rf t)) (⇑(rf t)) x).1 * oo k l (Prod.map (⇑(rf t)) (⇑(rf t)) x).2)) p = (fun a => …) p
  simp only [Prod.map,R a b n,R c d n,rfr,rff];rw [mul_mul_mul_comm,←pow_add,z.neg_one_pow];/-> ⊢ rexp (-|ka w| * rr p.1 p.2) * (-1 * (oo i j p.1 * oo k l p.2)) = -(rexp (-|ka w| * rr p.1 p.2) * (oo i j p.1 * oo k l p.2)) -/ ring
lemma prs (b:ℕ→ℕ→ℝ) (A:∀i j,b j i= -b i j) (F:ℕ→ℕ→ℝ):∑i∈range M,∑j∈range M,F i j*b i j=∑s∈range 4,∑a∈range (np s),(F (p1 s a) (p2 s a)-F (p2 s a) (p1 s a))*b (p1 s a) (p2 s a) := by
  trans ∑i∈range M,∑j∈range i,(F i j-F j i)*b i j
  --> ⊢ ∑ i ∈ range M, ∑ j ∈ range M, F i j * b i j = ∑ i ∈ range M, ∑ j ∈ range i, (F i j - F j i) * b i j
  · induction M with
    --> ⊢ ∑ i ∈ range 0, ∑ j ∈ range 0, F i j * b i j = ∑ i ∈ range 0, ∑ j ∈ range i, (F i j - F j i) * b i j
    | zero => simp
    | succ n h =>
      --> n : ℕ
      --> h : ∑ i ∈ range n, ∑ j ∈ range n, F i j * b i j = ∑ i ∈ range n, ∑ j ∈ range i, (F i j - F j i) * b i j
      --> ⊢ ∑ i ∈ range (n + 1), ∑ j ∈ range (n + 1), F i j * b i j = ∑ i ∈ range (n + 1), …
      have:b n n=0 := by linarith [A n n]
      simp only [sum_range_succ,sum_add_distrib,h,this]
      --> ⊢ ∑ i ∈ range n, … + ∑ j ∈ range n, F n j * b n j + (∑ x ∈ range n, F x n * b x n + F n n * 0) = ∑ i ∈ range n, ∑ j ∈ range i, (F i j - F j i) * b i j + ∑ j ∈ range n, (F n j - F j n) * b n j
      rw [add_assoc,mul_zero,add_zero,←sum_add_distrib (s:=range n) (f:=fun x=>F n x*b n x)];congr 1;sc;rw [A n];/-> a✝ : i✝ ∈ range n  ⊢ F n i✝ * b n i✝ + F i✝ n * -b n i✝ = (F n i✝ - F i✝ n) * b n i✝ -/ ring
  --> ⊢ ∑ i ∈ range M, ∑ j ∈ range i, (F i j - F j i) * b i j = …
  rw [sum_sigma',sum_sigma']
  --> ⊢ ∑ x ∈ (range M).sigma range, (F x.fst x.snd - F x.snd x.fst) * b x.fst x.snd = ∑ x ∈ (range 4).sigma fun s => range (np s), (F (p1 x.fst x.snd) (p2 x.fst x.snd) - F (p2 x.fst x.snd) (p1 x.fst x.snd)) * b (p1 x.fst x.snd) (p2 x.fst x.snd)
  refine sum_nbij' (fun p=>⟨cc p.1 p.2,px p.1 p.2⟩) (fun p=>⟨p1 p.1 p.2,p2 p.1 p.2⟩) ?_ ?_ ?_ ?_ ?_ <;> rintro ⟨i,j⟩ h <;> simp only [mem_sigma,mem_range] at h <;> first|(have:=F_px i h.1 j h.2;simp [this,cc4])|(have:=F_pp i h.1 j h.2;simp [this])
def KQ (s:ℕ) (b:ℕ→ℝ) := ∑a∈range (ns s),∑c∈range (ns s),b a*KW s a c*b c
lemma R2P (b:ℕ→ℕ→ℝ) (A:∀i j,b j i= -b i j):0≤(∑s∈range 4,KQ s fun a=>b (p1 s a) (p2 s a))+∑i∈range M,∑j∈range M,∑k∈range M,∑l∈range M,R2 i j k l*(b i j*b k l) := by
  have z {i j k l} (a:i<M) (c:k<M) (e:cc i j≠cc k l):R2 i j k l=0 := by
    have u:cc j k≠cc l i := by rw [Ne,cce] at e ⊢;/-> e : ¬((cl i + cl j + cl k + cl l) % 2 = 0 ∧ (cl i / 2 + cl j / 2 + cl k / 2 + cl l / 2) % 2 = 0)  ⊢ ¬((cl j + cl k + cl l + cl i) % 2 = 0 ∧ (cl j / 2 + cl k / 2 + cl l / 2 + cl i / 2) % 2 = 0) -/ convert e using 4 <;> ring
    simp only [R2,ZZ,if_neg u]
    --> ⊢ ((0 + if j = l then La i k else 0) + if j = l then if i = k then (if i < 4 ∧ j < 4 then zc i else 0) - mu / 2 else 0 else 0) = 0
    by_cases h:j=l
    --> h : j = l
    · subst h
      --> e : cc i j ≠ cc k j;  u : cc j k ≠ cc j i
      --> ⊢ ((0 + if j = j then La i k else 0) + if j = j then … else 0) = 0
      have:i≠k := by rintro rfl;/-> c : i < M;  e : cc i j ≠ cc i j;  u : cc j i ≠ cc j i  ⊢ False -/ exact e rfl
      simp [this,(F_La i a k c).resolve_left fun h=>e (by simp [cc,h])]
    --> h : ¬j = l
    simp [h]
  have sy (i j):cc i j=cc j i := by unfold cc xr;/-> ⊢ (cl i + cl j) % 2 + 2 * ((cl i / 2 + cl j / 2) % 2) = (cl j + cl i) % 2 + 2 * ((cl j / 2 + cl i / 2) % 2) -/ omega
  have e (i j):∑k∈range M,∑l∈range M,R2 i j k l*(b i j*b k l)=(∑k∈range M,∑l∈range M,R2 i j k l*b k l)*b i j := by simp only [sum_mul];sc;/-> a✝¹ : i✝¹ ∈ range M;  a✝ : i✝ ∈ range M  ⊢ R2 i j i✝¹ i✝ * (b i j * b i✝¹ i✝) = R2 i j i✝¹ i✝ * b i✝¹ i✝ * b i j -/ ring
  simp only [e];simp only [prs b A];rw [←sum_add_distrib];refine sum_nonneg fun s m=>?_
  --> s : ℕ;  m : s ∈ range 4  ⊢ (long)
  have S:=mem_range.1 m
  --> S : s < 4  ⊢ (long)
  refine (F_R2 s S fun a=>b (p1 s a) (p2 s a)).trans_eq ?_
  simp only [mul_add,add_mul,sum_add_distrib];congr 1
  --> ⊢ ∑ x ∈ range (np s), ∑ x_1 ∈ range (np s), (b (p1 s x) (p2 s x) * if x < ns s ∧ x_1 < ns s then KW s x x_1 else 0) * b (p1 s x_1) (p2 s x_1) = KQ s fun a => b (p1 s a) (p2 s a)
  · have:(range (np s)).filter (·<ns s)=range (ns s) := by have:=(F_ns s S).1;ext;simp;/-> this : ns s ≤ np s  ⊢ a✝ < ns s → a✝ < np s -/ omega
    simp only [KQ,←this,sum_filter];sc;rename_i a _;/-> a : ℕ;  a✝ : a ∈ range (np s)  ⊢ ∑ x ∈ range (np s), (b (p1 s a) (p2 s a) * if a < ns s ∧ x < ns s then KW s a x else 0) * b (p1 s x) (p2 s x) = if a < ns s then ∑ a_1 ∈ range (np s), if a_1 < ns s then b (p1 s a) (p2 s a) * KW s a a_1 * b (p1 s a_1) (p2 s a_1) else 0 else 0 -/ by_cases h:a<ns s <;> simp [h]
  refine sum_congr rfl fun a h=>?_
  --> a : ℕ;  h : a ∈ range (np s)  ⊢ (long)
  simp only [←sum_sub_distrib];rw [sum_eq_single_of_mem s m,sum_mul]
  --> ⊢ ∑ x ∈ range (np s), b (p1 s a) (p2 s a) * RA (p1 s a) (p2 s a) (p1 s x) (p2 s x) * b (p1 s x) (p2 s x) = ∑ i ∈ range (np s), ((R2 (p1 s a) (p2 s a) (p1 s i) (p2 s i) - R2 (p1 s a) (p2 s a) (p2 s i) (p1 s i)) * b (p1 s i) (p2 s i) - (R2 (p2 s a) (p1 s a) (p1 s i) (p2 s i) - R2 (p2 s a) (p1 s a) (p2 s i) (p1 s i)) * b (p1 s i) (p2 s i)) * b (p1 s a) (p2 s a)
  · sc;unfold RA;/-> a✝ : i✝ ∈ range (np s)  ⊢ (long) -/ ring
  --> ⊢ ∀ b_1 ∈ range 4, b_1 ≠ s → ∑ x ∈ range (np b_1), ((R2 (p1 s a) (p2 s a) (p1 b_1 x) (p2 b_1 x) - R2 (p1 s a) (p2 s a) (p2 b_1 x) (p1 b_1 x)) * b (p1 b_1 x) (p2 b_1 x) - (R2 (p2 s a) (p1 s a) (p1 b_1 x) (p2 b_1 x) - R2 (p2 s a) (p1 s a) (p2 b_1 x) (p1 b_1 x)) * b (p1 b_1 x) (p2 b_1 x)) = 0
  refine fun t n g=>sum_eq_zero fun c k=>?_
  --> t : ℕ;  n : t ∈ range 4;  g : t ≠ s;  c : ℕ;  k : c ∈ range (np t)
  --> ⊢ (R2 (p1 s a) (p2 s a) (p1 t c) (p2 t c) - R2 (p1 s a) (p2 s a) (p2 t c) (p1 t c)) * b (p1 t c) (p2 t c) - (R2 (p2 s a) (p1 s a) (p1 t c) (p2 t c) - R2 (p2 s a) (p1 s a) (p2 t c) (p1 t c)) * b (p1 t c) (p2 t c) = 0
  have:=F_pp s S a (mem_range.1 h);have:=F_pp t (mem_range.1 n) c (mem_range.1 k)
  --> this✝ : p1 s a < M ∧ p2 s a < p1 s a ∧ cc (p1 s a) (p2 s a) = s ∧ px (p1 s a) (p2 s a) = a
  --> this : p1 t c < M ∧ p2 t c < p1 t c ∧ cc (p1 t c) (p2 t c) = t ∧ px (p1 t c) (p2 t c) = c
  have:=sy (p1 s a) (p2 s a);have:=sy (p1 t c) (p2 t c)
  --> this✝ : cc (p1 s a) (p2 s a) = cc (p2 s a) (p1 s a)
  --> this : cc (p1 t c) (p2 t c) = cc (p2 t c) (p1 t c)
  rw [z,z,z,z];simp;/-> ⊢ p2 s a < M -/ all_goals omega
def sl (i j:ℕ) (x y:X) := (orb i).1 x*(orb j).1 y-(orb j).1 x*(orb i).1 y
lemma slI {s t a b} (S:s<4) (T:t<4) (h:a<ns s) (k:b<ns t):HI (fun p:X×X=>Kg (rr p.1 p.2)*(sl (p1 s a) (p2 s a) p.1 p.2*sl (p1 t b) (p2 t b) p.1 p.2)) (if s=t then 2*UU s a b else 0) := by
  have I (i j k l):HI _ _:=EKi kc (fun w h=>(F_k w h).1) (ooD i j) (ooD k l)
  --> I : ∀ (i j k l : ℕ), HI (fun p => (∑ w ∈ range 17, kc w * rexp (-ka w * rr p.1 p.2)) * (oo i j p.1 * oo k l p.2)) (EK 17 kc ka (oo i j) (oo k l))
  have u:=F_pp s S a (h.trans_le (F_ns s S).1);have v:=F_pp t T b (k.trans_le (F_ns t T).1)
  --> u : p1 s a < M ∧ p2 s a < p1 s a ∧ cc (p1 s a) (p2 s a) = s ∧ px (p1 s a) (p2 s a) = a
  --> v : p1 t b < M ∧ p2 t b < p1 t b ∧ cc (p1 t b) (p2 t b) = t ∧ px (p1 t b) (p2 t b) = b
  have:=(F_ns s S).2 a h;have:=(F_ns t T).2 b k
  --> this✝ : p1 s a < Ms;  this : p1 t b < Ms
  have J (i j k l):=((I i k j l).add (I j l i k)).sub ((I i l j k).add (I j k i l))
  refine (J (p1 s a) (p2 s a) (p1 t b) (p2 t b)).to (fun p=>by simp only [Kg,sl,oo];ring) ?_
  --> ⊢ EK 17 kc ka (oo (p1 s a) (p1 t b)) (oo (p2 s a) (p2 t b)) + EK 17 kc ka (oo (p2 s a) (p2 t b)) (oo (p1 s a) (p1 t b)) - (EK 17 kc ka (oo (p1 s a) (p2 t b)) (oo (p2 s a) (p1 t b)) + EK 17 kc ka (oo (p2 s a) (p1 t b)) (oo (p1 s a) (p2 t b))) = if s = t then 2 * UU s a b else 0
  rw [EKc _ _ _ (oo (p2 s a) _),EKc _ _ _ (oo (p2 s a) _)];simp (disch:=omega) only [ERe]
  --> ⊢ ER (p1 s a) (p1 t b) (p2 s a) (p2 t b) + ER (p1 s a) (p1 t b) (p2 s a) (p2 t b) - (ER (p1 s a) (p2 t b) (p2 s a) (p1 t b) + ER (p1 s a) (p2 t b) (p2 s a) (p1 t b)) = if s = t then 2 * UU s a b else 0
  split_ifs with e
  --> e : s = t  ⊢ … = 2 * UU s a b
  · subst e;rw [UU,if_pos ⟨h,k⟩];/-> T : s < 4;  k : b < ns s;  v : p1 s b < M ∧ p2 s b < p1 s b ∧ cc (p1 s b) (p2 s b) = s ∧ px (p1 s b) (p2 s b) = b;  this : p1 s b < Ms  ⊢ ER (p1 s a) (p1 s b) (p2 s a) (p2 s b) + ER (p1 s a) (p1 s b) (p2 s a) (p2 s b) - (ER (p1 s a) (p2 s b) (p2 s a) (p1 s b) + ER (p1 s a) (p2 s b) (p2 s a) (p1 s b)) = 2 * (ER (p1 s a) (p1 s b) (p2 s a) (p2 s b) - ER (p1 s a) (p2 s b) (p2 s a) (p1 s b)) -/ ring
  --> e : ¬s = t
  --> ⊢ ER (p1 s a) (p1 t b) (p2 s a) (p2 t b) + ER (p1 s a) (p1 t b) (p2 s a) (p2 t b) - (ER (p1 s a) (p2 t b) (p2 s a) (p1 t b) + ER (p1 s a) (p2 t b) (p2 s a) (p1 t b)) = 0
  have z {i j k l} (e:cc i j≠cc k l):cc i k≠cc j l∧cc i l≠cc j k := by simp only [Ne,cce] at e ⊢;/-> e : ¬((cl i + cl j + cl k + cl l) % 2 = 0 ∧ (cl i / 2 + cl j / 2 + cl k / 2 + cl l / 2) % 2 = 0)  ⊢ ¬((cl i + cl k + cl j + cl l) % 2 = 0 ∧ (cl i / 2 + cl k / 2 + cl j / 2 + cl l / 2) % 2 = 0) ∧ ¬((cl i + cl l + cl j + cl k) % 2 = 0 ∧ (cl i / 2 + cl l / 2 + cl j / 2 + cl k / 2) % 2 = 0) -/ constructor <;> convert e using 4 <;> ring
  have:=z (u.2.2.1.trans_ne (Ne.trans_eq e v.2.2.1.symm));/-> this : cc (p1 s a) (p1 t b) ≠ cc (p2 s a) (p2 t b) ∧ cc (p1 s a) (p2 t b) ≠ cc (p2 s a) (p1 t b) -/ simp [ER,this]
lemma KQe (s b):KQ s b=2*∑a∈range (ns s),(∑c∈range (ns s),b c*WW s c a)*b a-∑a∈range (ns s),∑e∈range (ns s),(∑c∈range (ns s),b c*WW s c a)*(∑c∈range (ns s),b c*WW s c e)*UU s a e ∨ 4 ≤ s := by
  refine or_iff_not_imp_right.2 fun S=>?_
  --> S : ¬4 ≤ s
  --> ⊢ KQ s b = 2 * ∑ a ∈ range (ns s), (∑ c ∈ range (ns s), b c * WW s c a) * b a - ∑ a ∈ range (ns s), ∑ e ∈ range (ns s), ((∑ c ∈ range (ns s), b c * WW s c a) * ∑ c ∈ range (ns s), b c * WW s c e) * UU s a e
  rw [not_le] at S
  --> S : s < 4
  have u (a) (h:a∈range (ns s)) (c) (k:c∈range (ns s)):UU s a c=UU s c a := by
    rw [mem_range] at h k
    --> h : a < ns s;  k : c < ns s
    have:=((slI S S h k).to (fun p=>congrArg _ (mul_comm ..)) rfl).2.symm.trans (slI S S k h).2
    --> this : (if s = s then 2 * UU s a c else 0) = if s = s then 2 * UU s c a else 0
    simpa using this
  have e (a c):KW s a c=2*WW s a c-∑d∈range (ns s),WW s a d*WU s c d := by
    unfold KW;congr 1;split_ifs with h
    --> h : c ≤ a  ⊢ WUW s a c = ∑ d ∈ range (ns s), WW s a d * WU s c d
    · rw [WUW,if_pos h]
    --> h : ¬c ≤ a  ⊢ WUW s c a = ∑ d ∈ range (ns s), WW s a d * WU s c d
    rw [WUW,if_pos (by omega)];simp only [WU,mul_sum];rw [sum_comm]
    --> ⊢ ∑ y ∈ range (ns s), ∑ x ∈ range (ns s), WW s c x * (WW s a y * UU s x y) = ∑ d ∈ range (ns s), ∑ i ∈ range (ns s), WW s a d * (WW s c i * UU s d i)
    exact sum_congr rfl fun i h=>sum_congr rfl fun j k=>by rw [u i h j k];/-> i : ℕ;  h : i ∈ range (ns s);  j : ℕ;  k : j ∈ range (ns s)  ⊢ WW s c j * (WW s a i * UU s j i) = WW s a i * (WW s c j * UU s j i) -/ ring
  simp only [KQ,e,mul_sub,sub_mul,sum_sub_distrib];congr 1
  --> ⊢ ∑ x ∈ range (ns s), ∑ x_1 ∈ range (ns s), b x * (2 * WW s x x_1) * b x_1 = …
  · rw [sum_comm];simp only [sum_mul,mul_sum];sc;/-> a✝¹ : i✝¹ ∈ range (ns s);  a✝ : i✝ ∈ range (ns s)  ⊢ b i✝ * (2 * WW s i✝ i✝¹) * b i✝¹ = 2 * (b i✝ * WW s i✝ i✝¹ * b i✝¹) -/ ring
  --> ⊢ ∑ x ∈ range (ns s), ∑ x_1 ∈ range (ns s), (b x * ∑ d ∈ range (ns s), WW s x d * WU s x_1 d) * b x_1 = …
  simp only [sum_mul_sum];simp only [WU,sum_mul,mul_sum]
  --> ⊢ ∑ x ∈ range (ns s), ∑ x_1 ∈ range (ns s), ∑ x_2 ∈ range (ns s), ∑ i ∈ range (ns s), b x * (WW s x x_2 * (WW s x_1 i * UU s x_2 i)) * b x_1 = ∑ x ∈ range (ns s), ∑ x_1 ∈ range (ns s), ∑ x_2 ∈ range (ns s), ∑ i ∈ range (ns s), b x_2 * WW s x_2 x * (b i * WW s i x_1) * UU s x x_1
  rw [sum_comm_cycle];refine sum_congr rfl fun _ _=>?_;rw [sum_comm_cycle];sc;/-> x✝ : x✝¹ ∈ range (ns s);  a✝² : i✝² ∈ range (ns s);  a✝¹ : i✝¹ ∈ range (ns s);  a✝ : i✝ ∈ range (ns s)  ⊢ b i✝¹ * (WW s i✝¹ x✝¹ * (WW s i✝ i✝² * UU s x✝¹ i✝²)) * b i✝ = b i✝¹ * WW s i✝¹ x✝¹ * (b i✝ * WW s i✝ i✝²) * UU s x✝¹ i✝² -/ ring
lemma obe (R n) (h:n≤M) (c:ℕ→ℝ):∫x in Metric.closedBall 0 R,(∑i∈range n,c i*(orb i).1 x)^2≤∑i∈range n,c i^2 := by
  obtain ⟨u,e⟩:∃u,u=∑i∈range n,c i•orb i := ⟨_,rfl⟩
  have a (x):∑i∈range n,c i*(orb i).1 x=u.1 x := by simp [e]
  have b:BB u u=∑i∈range n,c i*BB (orb i) u := by nth_rw 1 [e];/-> ⊢ (BB (∑ i ∈ range n, c i • orb i)) u = ∑ i ∈ range n, c i * (BB (orb i)) u -/ simp
  have d:=(sum_le_sum_of_subset_of_nonneg (range_mono h) fun _ _ _=>sq_nonneg _).trans (bess u)
  --> d : ∑ i ∈ range n, (BB (orb i)) u ^ 2 ≤ (BB u) u
  have f:=sum_le_sum (s:=range n) fun i _=>two_mul_le_add_sq (c i) (BB (orb i) u)
  --> f : ∑ i ∈ range n, 2 * c i * (BB (orb i)) u ≤ ∑ i ∈ range n, (c i ^ 2 + (BB (orb i)) u ^ 2)
  simp only [mul_assoc,←mul_sum,sum_add_distrib] at f
  --> f : 2 * ∑ i ∈ range n, c i * (BB (orb i)) u ≤ ∑ x ∈ range n, c x ^ 2 + ∑ x ∈ range n, (BB (orb x)) u ^ 2
  simp only [a];refine (setIntegral_le_integral (dD u).sq.int (.of_forall fun _=>sq_nonneg _)).trans ?_
  --> ⊢ ∫ (x : X), ↑u x ^ 2 ≤ ∑ i ∈ range n, c i ^ 2
  simp only [sq (u.1 _),←Be];/-> ⊢ (BB u) u ≤ ∑ i ∈ range n, c i ^ 2 -/ linarith
variable [Cx] (O:∀i x,(orb i).1 x=ph i x) (A:AS ps)
include O A
lemma twoB (z w):2*(∑s∈range 4,KQ s fun a=>a2 (p1 s a) (p2 s a) z w)≤∮∮y,∮∮x,(Kg (rr x y))⁻¹*ps x y z w^2 := by
  have kp (x y):0<Kg (rr x y) := by simpa [rr0] using (kgP (Real.sqrt_nonneg (rr x y))).2
  have kC:Continuous Kg := by unfold Kg;/-> ⊢ Continuous fun t => ∑ w ∈ range 17, kc w * rexp (-ka w * t) -/ fun_prop
  obtain ⟨k,ke⟩:∃k:X×X→ℝ,∀x y,(Kg (rr x y))⁻¹=k (x,y) := ⟨fun p=>(Kg (rr p.1 p.2))⁻¹,fun _ _=>rfl⟩
  have kk:Continuous k := (Continuous.inv₀ (f:=fun p:X×X=>Kg (rr p.1 p.2)) (by fun_prop) fun _=>(kp _ _).ne').congr fun p=>ke _ _
  obtain ⟨t,e⟩:∃t:ℕ→ℕ→ℝ,∀s a,∑c∈range (ns s),a2 (p1 s c) (p2 s c) z w*WW s c a=t s a := ⟨_,fun _ _=>rfl⟩
  rw [sum_congr rfl fun s m=>(KQe s _).resolve_right (by simpa using m)];simp only [e,sum_sub_distrib,←mul_sum]
  --> ⊢ 2 * (2 * ∑ i ∈ range 4, ∑ x ∈ range (ns i), t i x * a2 (p1 i x) (p2 i x) z w - ∑ x ∈ range 4, ∑ x_1 ∈ range (ns x), ∑ x_2 ∈ range (ns x), t x x_1 * t x x_2 * UU x x_1 x_2) ≤ …
  let g (x y):=∑s∈range 4,∑a∈range (ns s),t s a*sl (p1 s a) (p2 s a) x y
  have gc:Continuous fun p:X×X=>g p.1 p.2 := by simp only [g,sl,O];/-> ⊢ Continuous fun p => ∑ x ∈ range 4, ∑ x_1 ∈ range (ns x), t x x_1 * (ph (p1 x x_1) p.1 * ph (p2 x x_1) p.2 - ph (p2 x x_1) p.1 * ph (p1 x x_1) p.2) -/ fun_prop
  have I:HI (fun p:X×X=>Kg (rr p.1 p.2)*g p.1 p.2^2) (2*∑s∈range 4,∑a∈range (ns s),∑b∈range (ns s),t s a*t s b*UU s a b) := by
    refine (HI.sum (range 4) fun s S=>.sum (range (ns s)) fun a h=>.sum (range 4) fun r R=>.sum (range (ns r)) fun b k=>(slI (mem_range.1 S) (mem_range.1 R) (mem_range.1 h) (mem_range.1 k)).mul (t s a*t r b)).to (fun p=>?_) ?_
    --> p : X × X
    --> ⊢ ∑ i ∈ range 4, ∑ i_1 ∈ range (ns i), ∑ i_2 ∈ range 4, ∑ i_3 ∈ range (ns i_2), t i i_1 * t i_2 i_3 * (Kg (rr p.1 p.2) * (sl (p1 i i_1) (p2 i i_1) p.1 p.2 * sl (p1 i_2 i_3) (p2 i_2 i_3) p.1 p.2)) = Kg (rr p.1 p.2) * g p.1 p.2 ^ 2
    · simp only [sq,g,sum_mul];simp only [mul_sum];sc;/-> i✝³ : ℕ;  a✝³ : i✝³ ∈ range 4;  i✝² : ℕ;  a✝² : i✝² ∈ range (ns i✝³);  i✝¹ : ℕ;  a✝¹ : i✝¹ ∈ range 4;  i✝ : ℕ;  a✝ : i✝ ∈ range (ns i✝¹)  ⊢ t i✝³ i✝² * t i✝¹ i✝ * (Kg (rr p.1 p.2) * (sl (p1 i✝³ i✝²) (p2 i✝³ i✝²) p.1 p.2 * sl (p1 i✝¹ i✝) (p2 i✝¹ i✝) p.1 p.2)) = Kg (rr p.1 p.2) * (t i✝³ i✝² * sl (p1 i✝³ i✝²) (p2 i✝³ i✝²) p.1 p.2 * (t i✝¹ i✝ * sl (p1 i✝¹ i✝) (p2 i✝¹ i✝) p.1 p.2)) -/ ring
    --> ⊢ (∑ i ∈ range 4, ∑ i_1 ∈ range (ns i), ∑ i_2 ∈ range 4, ∑ i_3 ∈ range (ns i_2), t i i_1 * t i_2 i_3 * if i = i_2 then 2 * UU i i_1 i_3 else 0) = 2 * …
    simp only [mul_sum];refine sum_congr rfl fun s m=>sum_congr rfl fun a _=>?_
    --> s : ℕ;  m : s ∈ range 4;  a : ℕ;  x✝ : a ∈ range (ns s)
    --> ⊢ (∑ i ∈ range 4, ∑ i_1 ∈ range (ns i), t s a * t i i_1 * if s = i then 2 * UU s a i_1 else 0) = ∑ i ∈ range (ns s), 2 * (t s a * t s i * UU s a i)
    rw [sum_eq_single_of_mem s m fun r _ n=>by simp [n.symm]];sc;rw [if_pos rfl];/-> a✝ : i✝ ∈ range (ns s)  ⊢ t s a * t s i✝ * (2 * UU s a i✝) = 2 * (t s a * t s i✝ * UU s a i✝) -/ ring
  have a:∮∮y,∮∮x,Kg (rr x y)*g x y^2≤∫p:X×X,Kg (rr p.1 p.2)*g p.1 p.2^2 := by
    rw [Jw _];/-> ⊢ ∮∮ (y : X) (x : X), Kg (rr y x) * g y x ^ 2 ≤ ∫ (p : X × X), Kg (rr p.1 p.2) * g p.1 p.2 ^ 2 -/ exact (setIntegral_prod _ I.1.integrableOn).ge.trans (setIntegral_le_integral I.1 (.of_forall fun p=>mul_nonneg (kp _ _).le (sq_nonneg _)))
  have b:∮∮y,∮∮x,g x y*ps x y z w=2*∑s∈range 4,∑a∈range (ns s),t s a*a2 (p1 s a) (p2 s a) z w := by
    have u (i j x y):sl i j x y*ps x y z w=ph j y*(ph i x*ps x y z w)-ph i y*(ph j x*ps x y z w) := by simp only [sl,O];/-> ⊢ (ph i x * ph j y - ph j x * ph i y) * ps x y z w = … -/ ring
    simp only [g,sum_mul,mul_assoc,u];jl;simp only [mul_sum];sc
    --> i✝¹ : ℕ;  a✝¹ : i✝¹ ∈ range 4;  i✝ : ℕ;  a✝ : i✝ ∈ range (ns i✝¹)
    --> ⊢ t i✝¹ i✝ * ((∮∮ (x : X), ph (p2 i✝¹ i✝) x * ∮∮ (x_1 : X), ph (p1 i✝¹ i✝) x_1 * ps x_1 x z w) - ∮∮ (x : X), ph (p1 i✝¹ i✝) x * ∮∮ (x_1 : X), ph (p2 i✝¹ i✝) x_1 * ps x_1 x z w) = 2 * (t i✝¹ i✝ * a2 (p1 i✝¹ i✝) (p2 i✝¹ i✝) z w)
    change _*(a2 _ _ z w-a2 _ _ z w)=_;rw [a2s A (p1 _ _) (p2 _ _)];/-> ⊢ t i✝¹ i✝ * (a2 (p1 i✝¹ i✝) (p2 i✝¹ i✝) z w - -a2 (p1 i✝¹ i✝) (p2 i✝¹ i✝) z w) = … -/ ring
  clear_value g
  have c:0≤∮∮y,∮∮x,k (x,y)*ps x y z w^2-2*(g x y*ps x y z w)+Kg (rr x y)*g x y^2 := Jp fun y=>Jp fun x=>by
    --> y x : X  ⊢ 0 ≤ k (x, y) * ps x y z w ^ 2 - 2 * (g x y * ps x y z w) + Kg (rr x y) * g x y ^ 2
    have:=kp x y
    --> this : 0 < Kg (rr x y)
    refine (div_nonneg (sq_nonneg (ps x y z w-Kg (rr x y)*g x y)) this.le).trans_eq ?_
    --> ⊢ (ps x y z w - Kg (rr x y) * g x y) ^ 2 / Kg (rr x y) = …
    rw [←ke];field_simp;/-> ⊢ … = ps x y z w * (ps x y z w - Kg (rr x y) * g x y * 2) + Kg (rr x y) ^ 2 * g x y ^ 2 -/ ring
  jl at c;simp only [ke];rw [I.2] at a;/-> a : … ≤ 2 * ∑ s ∈ range 4, ∑ a ∈ range (ns s), ∑ b ∈ range (ns s), t s a * t s b * UU s a b;  c : 0 ≤ ((∮∮ (x : X) (x_1 : X), k (x_1, x) * ps x_1 x z w ^ 2) - 2 * ∮∮ (x : X) (x_1 : X), g x_1 x * ps x_1 x z w) + ∮∮ (x : X) (x_1 : X), Kg (rr x_1 x) * g x_1 x ^ 2  ⊢ … ≤ ∮∮ (y : X) (x : X), k (x, y) * ps x y z w ^ 2 -/ linarith
lemma par4 (P:∀x y z w,ps (rf 1 (rf 2 x)) (rf 1 (rf 2 y)) (rf 1 (rf 2 z)) (rf 1 (rf 2 w))= -ps x y z w):∀i<4,∀j<4,∀k<4,∀l<4,[i,j,k,l].Nodup→a4 i j k l=0 := by
  have r (d) (f:X→ℝ):∮∮x,f (rf d x)=JI f := by
    have:rf d⁻¹'Metric.closedBall 0 Cx.R=Metric.closedBall 0 Cx.R := by
      have n (i):‖sg d i‖₊=1 := by unfold sg;/-> ⊢ ‖if i = d then -1 else 1‖₊ = 1 -/ split_ifs <;> simp
      ext x;/-> x : X  ⊢ x ∈ ⇑(rf d) ⁻¹' Metric.closedBall 0 Cx.R ↔ x ∈ Metric.closedBall 0 Cx.R -/ simp [Pi.norm_def,rfe,n]
    have h:=(rfM d).setIntegral_preimage_emb (rH d).measurableEmbedding f (Metric.closedBall 0 Cx.R)
    --> h : ∫ (x : X) in ⇑(rf d) ⁻¹' Metric.closedBall 0 Cx.R, f ((rf d) x) ∂volume = ∫ (y : X) in Metric.closedBall 0 Cx.R, f y ∂volume
    rwa [this] at h
  have s {i} (h:i<4) (f g:X→ℝ) (c) (e:∀x,f (rf 1 (rf 2 x))=c*g x):∮∮x,ph i x*f x=((-1)^(i/2)*c)*∮∮x,ph i x*g x := by
    have m:=h.trans_le (F_aw.2.1.trans F_aw.2.2)
    --> m : i < M
    rw [←r 1,←r 2,←Jm];je;simp only [←O,e];rw [orf m (by decide),orf m (by decide)]
    --> x✝ : X
    --> ⊢ (-1) ^ (cl i / ↑1) * ((-1) ^ (cl i / ↑2) * ↑(orb i) x✝) * (c * g x✝) = (-1) ^ (i / 2) * c * (↑(orb i) x✝ * g x✝)
    have:=F_mu.2.2;/-> this : cl 0 = 0 ∧ cl 1 = 0 ∧ cl 2 = 1 ∧ cl 3 = 2 -/ interval_cases i <;> simp [this] <;> ring
  intro i a j b k c l d n
  --> i : ℕ;  a : i < 4;  j : ℕ;  b : j < 4;  k : ℕ;  c : k < 4;  l : ℕ;  d : l < 4;  n : [i, j, k, l].Nodup
  have:a4 i j k l=_*a4 i j k l := s d _ _ _ fun w=>s c _ _ _ fun z=>s b _ _ _ fun y=>s a _ _ (-1) fun x=>(P x y z w).trans (neg_one_mul _).symm
  --> this : a4 i j k l = (-1) ^ (l / 2) * ((-1) ^ (k / 2) * ((-1) ^ (j / 2) * ((-1) ^ (i / 2) * -1))) * a4 i j k l
  have e:l/2+(k/2+(j/2+i/2))=2 := by simp at n;/-> n : (¬i = j ∧ ¬i = k ∧ ¬i = l) ∧ (¬j = k ∧ ¬j = l) ∧ ¬k = l -/ omega
  simp only [←mul_assoc,←pow_add,e] at this;norm_num at this;/-> this : a4 i j k l = -a4 i j k l -/ first|linarith|exact this
lemma lowJ (P:∀i<4,∀j<4,∀k<4,∀l<4,[i,j,k,l].Nodup→a4 i j k l=0) (N:ρ0=1):
    low≤enuc-3.004+4*∑i∈range M,∑k∈range M,hh i k*ρ1 i k+6*J4 fun x y z w=>(Kg (rr x y))⁻¹*ps x y z w^2 := by
  have kp (x y):Kg (rr x y)≠0 := by simpa [rr0] using (kgP (Real.sqrt_nonneg (rr x y))).2.ne'
  obtain ⟨k,ke⟩:∃k:X×X→ℝ,∀x y,(Kg (rr x y))⁻¹=k (x,y) := ⟨fun p=>(Kg (rr p.1 p.2))⁻¹,fun _ _=>rfl⟩
  have kk:Continuous k := (Continuous.inv₀ (f:=fun p:X×X=>Kg (rr p.1 p.2)) (by unfold Kg;fun_prop) fun _=>kp _ _).congr fun p=>ke _ _
  have a:0≤∮∮w,∮∮z,(∮∮y,∮∮x,(Kg (rr x y))⁻¹*ps x y z w^2)+2*∑i∈range M,∑j∈range M,∑k∈range M,∑l∈range M,R2 i j k l*(a2 i j z w*a2 k l z w) :=
    Jp fun w=>Jp fun z=>by linarith [twoB O A z w,R2P (fun i j=>a2 i j z w) fun _ _=>a2s A ..]
  have b:0≤∮∮w,∮∮z,∮∮y,∑i∈range M,∑k∈range M,R1 i k*(a1 i y z w*a1 k y z w) := Jp fun w=>Jp fun z=>Jp fun y=>(F_R1 fun i=>a1 i y z w).trans_eq (by sc;/-> w z y : X;  i✝¹ : ℕ;  a✝¹ : i✝¹ ∈ range M;  i✝ : ℕ;  a✝ : i✝ ∈ range M  ⊢ a1 i✝¹ y z w * (fun i k => R1 i k) i✝¹ i✝ * a1 i✝ y z w = R1 i✝¹ i✝ * (a1 i✝¹ y z w * a1 i✝ y z w) -/ ring)
  simp only [ke,J4] at a ⊢;jl at a b;simp only [←ρ1.eq_1,←ρ2.eq_1] at a b
  --> a : 0 ≤ (∮∮ (x : X) (x_1 : X) (y : X) (x_2 : X), k (x_2, y) * ps x_2 y x_1 x ^ 2) + 2 * ∑ x ∈ range M, ∑ x_1 ∈ range M, ∑ x_2 ∈ range M, ∑ x_3 ∈ range M, R2 x x_1 x_2 x_3 * ρ2 x x_1 x_2 x_3
  --> b : 0 ≤ ∑ x ∈ range M, ∑ x_1 ∈ range M, R1 x x_1 * ρ1 x x_1
  --> ⊢ low ≤ … + 6 * ∮∮ (w : X) (z : X) (y : X) (x : X), k (x, y) * ps x y z w ^ 2
  have c:0≤∑i∈range M,∑k∈range M,La i k*(ρ1 i k-∑j∈range M,ρ2 i j k j) := by
    simp only [La,sum_mul];rw [sum_comm_cycle];/-> ⊢ 0 ≤ ∑ z ∈ range M, ∑ x ∈ range M, ∑ y ∈ range M, zl z x * zl z y * (ρ1 x y - ∑ j ∈ range M, ρ2 x j y j) -/ exact sum_nonneg fun r _=>cL _
  have d:=mul_nonneg F_mu.1 (cQ A)
  --> d : 0 ≤ mu * (ρ0 - 2 * ∑ i ∈ range M, ρ1 i i + ∑ i ∈ range M, ∑ j ∈ range M, ρ2 i j i j)
  have e:=sum_le_sum (s:=range 4) fun i m=>mul_le_mul_of_nonneg_left (cP A (F_aw.2.1.trans F_aw.2.2) P i (mem_range.1 m)) (F_mu.2.1 i (mem_range.1 m))
  --> e : ∑ i ∈ range 4, zc i * (3 * ∑ j ∈ range 4, ρ2 i j i j) ≤ ∑ i ∈ range 4, zc i * (2 * ρ1 i i)
  let S:=(range 4).sigma fun s=>range (nz s)
  let Z (r:Σ_:ℕ,ℕ) (p q):=if cc p q=r.1 then zg r.1 (gi p q) r.2 else 0
  have g:=sum_nonneg (s:=S) fun r _=>cG A (Z r) (z0 r.1 r.2)
  --> g : 0 ≤ ∑ i ∈ S, (z0 i.fst i.snd ^ 2 * ρ0 + 8 * ∑ i_1 ∈ range M, ∑ k ∈ range M, z0 i.fst i.snd * Z i i_1 k * ρ1 i_1 k + 4 * ∑ i_1 ∈ range M, ∑ k ∈ range M, ∑ p ∈ range M, Z i p i_1 * Z i p k * ρ1 i_1 k - 12 * ∑ i_1 ∈ range M, ∑ j ∈ range M, ∑ k ∈ range M, ∑ l ∈ range M, Z i l i_1 * Z i j k * ρ2 i_1 j k l)
  have u (p q u v):∑r∈S,Z r p q*Z r u v=ZZ p q u v := by
    rw [sum_sigma,sum_eq_single_of_mem _ (mem_range.2 (cc4 p q)) fun s _ n=>by simp [Z,n.symm]];/-> ⊢ ∑ s ∈ range (nz (cc p q)), Z ⟨cc p q, s⟩ p q * Z ⟨cc p q, s⟩ u v = ZZ p q u v -/ simp [Z,ZZ,ZG]
  have v (p q):∑r∈S,z0 r.1 r.2*Z r p q=Z1 p q := by rw [sum_sigma];/-> ⊢ ∑ a ∈ range 4, ∑ s ∈ range (nz a), z0 ⟨a, s⟩.fst ⟨a, s⟩.snd * Z ⟨a, s⟩ p q = Z1 p q -/ simp [Z,Z1,cc4]
  simp only [sum_add_distrib,sum_sub_distrib,←mul_sum,sum_comm (s:=S),←sum_mul _ _ (ρ1 _ _),←sum_mul _ _ (ρ2 _ _ _ _),u,v,N,mul_one] at g
  --> g : 0 ≤ ∑ x ∈ S, z0 x.fst x.snd ^ 2 + 8 * ∑ x ∈ range M, ∑ x_1 ∈ range M, Z1 x x_1 * ρ1 x x_1 + 4 * ∑ x ∈ range M, ∑ x_1 ∈ range M, (∑ x_2 ∈ range M, ZZ x_2 x x_2 x_1) * ρ1 x x_1 - 12 * ∑ x ∈ range M, ∑ x_1 ∈ range M, ∑ x_2 ∈ range M, ∑ x_3 ∈ range M, ZZ x_3 x x_1 x_2 * ρ2 x x_1 x_2 x_3
  rw [sum_sigma] at g
  --> g : 0 ≤ ∑ a ∈ range 4, ∑ s ∈ range (nz a), z0 ⟨a, s⟩.fst ⟨a, s⟩.snd ^ 2 + … + … - …
  have f (g:ℕ→ℝ):∑i∈range M,(if i<4 then g i else 0)=∑i∈range 4,g i := by
    rw [←sum_filter];congr 1;have:=F_aw.2;ext;simp;/-> this : 4 ≤ Ms ∧ Ms ≤ M;  a✝ : ℕ  ⊢ a✝ < 4 → a✝ < M -/ omega
  simp only [R1,R2,add_mul,sub_mul,ite_mul,zero_mul,sum_add_distrib,sum_sub_distrib,sum_ite_eq,sum_ite_mem,inter_self,ite_and,sum_ite_irrel,sum_const_zero,mul_assoc,←mul_sum,f] at a b
  --> a : 0 ≤ … + 2 * (∑ x ∈ range M, ∑ x_1 ∈ range M, ∑ x_2 ∈ range M, ∑ x_3 ∈ range M, ZZ x_3 x x_1 x_2 * ρ2 x x_1 x_2 x_3 + ∑ x ∈ range M, ∑ x_1 ∈ range M, ∑ x_2 ∈ range M, La x x_2 * ρ2 x x_1 x_2 x_1 + (∑ i ∈ range 4, zc i * ∑ i_1 ∈ range 4, ρ2 i i_1 i i_1 - mu / 2 * ∑ i ∈ range M, ∑ i_1 ∈ range M, ρ2 i i_1 i i_1))
  --> b : 0 ≤ ∑ x ∈ range M, ∑ x_1 ∈ range M, hh x x_1 * ρ1 x x_1 - ∑ x ∈ range M, ∑ x_1 ∈ range M, (∑ p ∈ range M, ZZ p x p x_1) * ρ1 x x_1 - 2 * ∑ i ∈ range M, ∑ i_1 ∈ range M, Z1 i i_1 * ρ1 i i_1 - 3 * ∑ i ∈ range M, ∑ i_1 ∈ range M, La i i_1 * ρ1 i i_1 + (3 * (mu * ∑ i ∈ range M, ρ1 i i) - 2 * ∑ i ∈ range 4, zc i * ρ1 i i)
  have l:∑i∈range M,∑j∈range M,∑k∈range M,La i k*ρ2 i j k j=∑i∈range M,∑k∈range M,La i k*∑j∈range M,ρ2 i j k j := by simp only [mul_sum];/-> ⊢ … = ∑ x ∈ range M, ∑ x_1 ∈ range M, ∑ i ∈ range M, La x x_1 * ρ2 x i x_1 i -/ exact sum_congr rfl fun _ _=>sum_comm
  simp only [mul_sub,sum_sub_distrib] at c
  --> c : 0 ≤ ∑ x ∈ range M, ∑ x_1 ∈ range M, La x x_1 * ρ1 x x_1 - ∑ x ∈ range M, ∑ x_1 ∈ range M, La x x_1 * ∑ j ∈ range M, ρ2 x j x_1 j
  simp only [mul_left_comm (zc _),←mul_sum] at e
  --> e : 3 * ∑ i ∈ range 4, zc i * ∑ j ∈ range 4, ρ2 i j i j ≤ 2 * ∑ i ∈ range 4, zc i * ρ1 i i
  rw [N] at d;unfold low;dsimp only at g;/-> d : 0 ≤ mu * (1 - 2 * ∑ i ∈ range M, ρ1 i i + ∑ i ∈ range M, ∑ j ∈ range M, ρ2 i j i j);  g : 0 ≤ ∑ a ∈ range 4, ∑ s ∈ range (nz a), z0 a s ^ 2 + … + … - …  ⊢ enuc - 4 * 0.748 - 6 * 2e-3 - 6 * mu - ∑ s ∈ range 4, ∑ r ∈ range (nz s), z0 s r ^ 2 ≤ … -/ linear_combination 6*a+4*b+12*c+6*d+4*e+g+12*l

end Z
end
noncomputable section
namespace Z
open MeasureTheory Finset Numerics
open Real hiding sqrt
set_option maxHeartbeats 400000
set_option autoImplicit false
abbrev Y := Fin 4→X
lemma HI.mp {α β} [MeasureSpace α] [MeasureSpace β] {f:β→ℝ} {v} (h:HI f v) {g:α→β} (m:MeasurePreserving g):HI (fun x=>f (g x)) v := …  -- left out, as it's much like another proof
lemma hi {α} [MeasureSpace α] {f:α→ℝ} (h:Integrable f):HI f (∫x,f x) := ⟨h,rfl⟩
lemma HI.le {α} [MeasureSpace α] {f g:α→ℝ} {a b} (h:HI f a) (k:HI g b) (e:∀ᵐx,f x≤g x):a≤b := h.2▸k.2▸integral_mono_ae h.1 k.1 e
lemma HI.fub {n} {f:(Fin (n+1)→X)→ℝ} {v} (h:HI f v):HI (fun y=>∫x,f (Matrix.vecCons x y)) v := by
  have:HI (fun p:X×(Fin n→X)=>f (Matrix.vecCons p.1 p.2)) v := (h.mp (volume_preserving_piFinSuccAbove (fun _=>X) 0).symm).to (fun p=>by simp [Matrix.vecCons];rfl) rfl
  exact ⟨this.1.integral_prod_right,(integral_prod_symm _ this.1).symm.trans this.2⟩
def pD (i:Fin 4) (k:Fin 3) (f:Y→ℝ) (x:Y) := fderiv ℝ f x (Pi.single i (Pi.single k 1))
def KE (i:Fin 4) (f:Y→ℝ) (x:Y) := ∑k,pD i k f x^2
def iv (t:ℝ) := 1/√t
structure SC (f:Y→ℝ):Prop where
  s:ContDiff ℝ (⊤:ℕ∞) f
  c:HasCompactSupport f
def Sy (f:Y→ℝ) := (∀i j,i≠j→∀x,f (x∘Equiv.swap i j)= -f x)∧∀x,f (fun i=>rf 1 (rf 2 (x i)))= -f x
lemma pDc {f:Y→ℝ} (h:ContDiff ℝ (⊤:ℕ∞) f) (i k):Continuous (pD i k f) := (h.continuous_fderiv (by simp)).clm_apply continuous_const
lemma pDs {f:Y→ℝ} (h:ContDiff ℝ (⊤:ℕ∞) f) (k y x):pd k (fun x=>f (Matrix.vecCons x y)) x=pD 0 k f (Matrix.vecCons x y) := by
  have a:=hasFDerivAt_update (𝕜:=ℝ) (Matrix.vecCons x y:Y) (i:=0) x
  --> a : HasFDerivAt (Function.update (Matrix.vecCons x y) 0) (ContinuousLinearMap.pi (Pi.single 0 (ContinuousLinearMap.id ℝ X))) x
  have e:Function.update (Matrix.vecCons x y:Y) 0=fun x=>Matrix.vecCons x y := funext fun _=>Fin.update_cons_zero ..
  rw [e] at a
  --> a : HasFDerivAt (fun x => Matrix.vecCons x y) … x
  refine (congrArg (· (Pi.single k 1)) ((h.differentiable (by simp) _).hasFDerivAt.comp x a).fderiv).trans ?_
  --> ⊢ (fderiv ℝ f (Matrix.vecCons x y) ∘SL ContinuousLinearMap.pi (Pi.single 0 (ContinuousLinearMap.id ℝ X))) (Pi.single k 1) = pD 0 k f (Matrix.vecCons x y)
  simp only [pD,ContinuousLinearMap.comp_apply];congr 1;funext i;/-> i : Fin 4  ⊢ (ContinuousLinearMap.pi …) (Pi.single k 1) i = Pi.single 0 (Pi.single k 1) i -/ fin_cases i <;> simp
lemma aer {c:(Fin 3→X)→X} (k:Continuous c):∀ᵐx:Y,0<rr (c (Fin.tail x)) (x 0) := by
  have:∀ᵐp:(Fin 3→X)×X,0<rr (c p.1) p.2 := (Measure.ae_prod_iff_ae_ae (isOpen_lt continuous_const (by fun_prop)).measurableSet).2 (.of_forall fun y=>(Measure.ae_eval_ne (fun _:Fin 3=>(volume:Measure ℝ)) 0 (c y 0)).mono fun x h=>
    sum_pos' (fun _ _=>sq_nonneg _) ⟨0,mem_univ _,sq_pos_of_ne_zero (sub_ne_zero.2 h)⟩)
  exact (Measure.measurePreserving_swap.comp (volume_preserving_piFinSuccAbove (fun _:Fin 4=>X) 0)).quasiMeasurePreserving.ae this
lemma isq {f B:Y→ℝ} (a:Continuous f) (b:HasCompactSupport f) (k:Continuous B):Integrable fun x=>B x*f x^2 := by
  apply Continuous.integrable_of_hasCompactSupport
  --> ⊢ Continuous fun x => B x * f x ^ 2
  · fun_prop
  --> ⊢ HasCompactSupport fun x => B x * f x ^ 2
  · refine b.mono ?_;intro x h e;/-> x : Y;  h : x ∈ Function.support fun x => B x * f x ^ 2;  e : f x = 0  ⊢ False -/ simp [e] at h
def Ex (f B:Y→ℝ) := ∫x,B x*f x^2
def En (f:Y→ℝ) := 2*(∫x,KE 0 f x)+6*Ex f (fun x=>iv (rr (x 1) (x 0)))-4*(∑n∈range 3,∑m∈range 2,Ex f fun x=>iv (rr (nu n m) (x 0)))+enuc*∫x,f x^2
@[fun_prop] lemma Vgc:Continuous Vg := by unfold Vg;/-> ⊢ Continuous fun t => ∑ w ∈ range 27, vc w * rexp (-va w * t) -/ fun_prop
@[fun_prop] lemma Vlc:Continuous Vl := by unfold Vl;/-> ⊢ Continuous fun t => ∑ w ∈ range 27, vl w * rexp (-va w * t) -/ fun_prop
variable [Fact Facts] {f:Y→ℝ}
lemma SC.i (h:SC f) (B:Y→ℝ) (k:Continuous B:=by fun_prop):HI (fun x=>B x*f x^2) (Ex f B) := hi <|
  isq h.s.continuous h.c k
lemma SC.n (h:SC f):HI (fun x=>f x^2) (∫x,f x^2) := hi (by simpa using (h.i fun _=>1).1)
lemma SC.k (h:SC f):HI (KE 0 f) (∫x,KE 0 f x) := hi <| integrable_finset_sum _ fun k _=>
  by simpa only [one_mul] using isq (pDc h.s 0 k) (h.c.fderiv_apply ℝ (Pi.single 0 (Pi.single k 1))) (continuous_const (y:=1))
lemma SC.d (h:SC f) (y):D fun x=>f (Matrix.vecCons x y) := D.cp (h.s.comp (contDiff_pi.2 (Fin.cases contDiff_id fun i=>contDiff_const (c:=y i))))
  (.intro (h.c.image (continuous_apply 0)) fun x n=>by by_contra e;/-> e : ¬f (Matrix.vecCons x y) = 0  ⊢ False -/ exact n ⟨_,subset_tsupport _ e,rfl⟩)
lemma SC.ks (h:SC f):HI (fun y=>∫x,ke (fun x=>f (Matrix.vecCons x y)) x) (∫x,KE 0 f x) := h.k.fub.to (fun y=>by simp only [ke,KE,pDs h.s]) rfl
lemma SC.cou (h:SC f) {c:(Fin 3→X)→X} (k:Continuous c):Integrable (fun x=>iv (rr (c (Fin.tail x)) (x 0))*f x^2)∧
    Ex f (fun x=>iv (rr (c (Fin.tail x)) (x 0)))≤Ex f (fun x=>Vg (rr (c (Fin.tail x)) (x 0)))+dl*(4*∫x,KE 0 f x) := by
  let r (x:Y):=rr (c (Fin.tail x)) (x 0)
  have rc:Continuous r := by unfold r Fin.tail;/-> ⊢ Continuous fun x => rr (c fun i => x i.succ) (x 0) -/ fun_prop
  have r0 (x):0≤r x := rr0 _ _
  have p (n:ℕ) (x):0<r x+1/(n+1) := by have:=r0 x;/-> this : 0 ≤ r x -/ positivity
  have I (n:ℕ):=h.i (fun x=>(r x+1/(n+1))⁻¹) (Continuous.inv₀ (by fun_prop) fun x=>(p n x).ne')
  --> I : ∀ (n : ℕ), HI (fun x => (r x + 1 / (↑n + 1))⁻¹ * f x ^ 2) (Ex f fun x => (r x + 1 / (↑n + 1))⁻¹)
  have a (n):=(I n).fub.le (h.ks.mul 4) (.of_forall fun y=>hardy (h.d y) (c y) (by positivity))
  --> a : ∀ (n : ℕ), (Ex f fun x => (r x + 1 / (↑n + 1))⁻¹) ≤ 4 * ∫ (x : Y), KE 0 f x
  have b:∫⁻x,.ofReal ((r x)⁻¹*f x^2)≤.ofReal (4*∫x,KE 0 f x) := by
    refine le_trans (lintegral_congr_ae ((aer k).mono fun x e=>?_)).le ((lintegral_liminf_le' (u:=Filter.atTop) fun n=>(I n).1.aemeasurable.ennreal_ofReal).trans (Filter.liminf_le_of_frequently_le' (.of_forall fun n=>?_)))
    --> x : Y;  e : 0 < rr (c (Fin.tail x)) (x 0)
    --> ⊢ ENNReal.ofReal ((r x)⁻¹ * f x ^ 2) = Filter.liminf (fun i => ENNReal.ofReal ((r x + 1 / (↑i + 1))⁻¹ * f x ^ 2)) Filter.atTop
    · have:=(tendsto_one_div_add_atTop_nhds_zero_nat (𝕜:=ℝ)).const_add (r x);rw [add_zero] at this
      --> this : Filter.Tendsto (fun x_1 => r x + 1 / (↑x_1 + 1)) Filter.atTop (nhds (r x))
      exact (ENNReal.tendsto_ofReal ((this.inv₀ e.ne').mul_const _)).liminf_eq.symm
    --> n : ℕ
    --> ⊢ ∫⁻ (a : Y), ENNReal.ofReal ((r a + 1 / (↑n + 1))⁻¹ * f a ^ 2) ≤ ENNReal.ofReal (4 * ∫ (x : Y), KE 0 f x)
    rw [←ofReal_integral_eq_lintegral_ofReal (I n).1 (.of_forall fun x=>mul_nonneg (inv_pos.2 (p n x)).le (sq_nonneg _))];/-> ⊢ ENNReal.ofReal (∫ (x : Y), (r x + 1 / (↑n + 1))⁻¹ * f x ^ 2) ≤ ENNReal.ofReal (4 * ∫ (x : Y), KE 0 f x) -/ exact ENNReal.ofReal_le_ofReal (a n)
  have n:0≤ᵐ[volume]fun x=>(r x)⁻¹*f x^2 := .of_forall fun x=>mul_nonneg (inv_nonneg.2 (r0 x)) (sq_nonneg _)
  have fc:=h.s.continuous
  --> fc : Continuous f
  have J:Integrable fun x=>(r x)⁻¹*f x^2 := ⟨(rc.measurable.inv.mul (fc.pow 2).measurable).aestronglyMeasurable,(hasFiniteIntegral_iff_ofReal n).2 (b.trans_lt ENNReal.ofReal_lt_top)⟩
  rw [←ofReal_integral_eq_lintegral_ofReal J n,ENNReal.ofReal_le_ofReal_iff (by unfold KE;positivity)] at b
  --> b : ∫ (x : Y), (r x)⁻¹ * f x ^ 2 ≤ 4 * ∫ (x : Y), KE 0 f x
  have K:=(h.i fun x=>Vg (r x)).add ((hi J).mul dl)
  --> K : HI (fun x => Vg (r x) * f x ^ 2 + dl * ((r x)⁻¹ * f x ^ 2)) ((Ex f fun x => Vg (r x)) + dl * ∫ (x : Y), (r x)⁻¹ * f x ^ 2)
  have e:∀ᵐx,iv (r x)*f x^2≤Vg (r x)*f x^2+dl*((r x)⁻¹*f x^2) := (aer k).mono fun x (e:0<r x)=>by
    --> x : Y;  e : 0 < r x  ⊢ iv (r x) * f x ^ 2 ≤ Vg (r x) * f x ^ 2 + dl * ((r x)⁻¹ * f x ^ 2)
    have:=vgP (Real.sqrt_pos.2 e);rw [Real.sq_sqrt e.le] at this;unfold iv;grw [this];/-> this : 1 / √(r x) ≤ Vg (r x) + dl * (r x)⁻¹  ⊢ (Vg (r x) + dl * (r x)⁻¹) * f x ^ 2 ≤ Vg (r x) * f x ^ 2 + dl * ((r x)⁻¹ * f x ^ 2) -/ linarith
  have L:Integrable fun x=>iv (r x)*f x^2 := K.1.mono' (Measurable.aestronglyMeasurable (by clear_value r;unfold iv;fun_prop)) (e.mono fun x e=>by rwa [Real.norm_of_nonneg (by unfold iv;/-> x : Y;  e : iv (r x) * f x ^ 2 ≤ Vg (r x) * f x ^ 2 + dl * ((r x)⁻¹ * f x ^ 2)  ⊢ 0 ≤ 1 / √(r x) * f x ^ 2 -/ positivity)])
  exact ⟨L,((hi L).le K e).trans (add_le_add le_rfl (mul_le_mul_of_nonneg_left b (by norm_num [dl])))⟩
lemma SC.en (h:SC f) (s:Sy f):∫x,(∑i,(KE i f x/2+(∑j∈Iio i,iv (rr (x j) (x i))-SN iv (x i))*f x^2))+enuc*f x^2=En f := by
  have m (i j:Fin 4):MeasurePreserving fun x:Y=>x∘Equiv.swap i j := (volume_measurePreserving_piCongrLeft (fun _=>X) (Equiv.swap i j)).symm
  have q (i j x):f (x∘Equiv.swap i j)^2=f x^2 := by by_cases e:i=j;simp [e];/-> e : ¬i = j -/ simp [s.1 i j e]
  have a (i):HI (KE i f) (∫x,KE 0 f x) := by
    by_cases e:i=0;/-> e : i = 0 -/ exact e▸h.k
    --> e : ¬i = 0
    refine (h.k.mp (m i 0)).to (fun x=>?_) rfl
    --> x : Y  ⊢ KE 0 f (x ∘ ⇑(Equiv.swap i 0)) = KE i f x
    let L:Y→L[ℝ]Y:=.pi fun j=>.proj (Equiv.swap i 0 j)
    have d:=((h.s.differentiable (by simp) _).hasFDerivAt.comp x L.hasFDerivAt).fderiv
    --> d : fderiv ℝ (f ∘ ⇑L) x = fderiv ℝ f (L x) ∘SL L
    rw [show f ∘ ⇑L =  -f from funext (s.1 i 0 e),fderiv_neg,neg_eq_iff_eq_neg] at d
    --> d : fderiv ℝ f x = -fderiv ℝ f (L x) ∘SL L
    have u (v):L (Pi.single i v)=Pi.single 0 v := by funext j;/-> j : Fin 4  ⊢ L (Pi.single i v) j = Pi.single 0 v j -/ simp [L,Pi.single_apply,Equiv.swap_apply_eq_iff]
    simp [KE,pD,d,u];/-> ⊢ ∑ k, (fderiv ℝ f (x ∘ ⇑(Equiv.swap i 0))) (Pi.single 0 (Pi.single k 1)) ^ 2 = ∑ x_1, (fderiv ℝ f (L x)) (Pi.single 0 (Pi.single x_1 1)) ^ 2 -/ rfl
  have b (i):HI (fun x=>SN iv (x i)*f x^2) (∑n∈range 3,∑m∈range 2,Ex f fun x=>iv (rr (nu n m) (x 0))) :=
    ((HI.sum (range 3) fun n _=>.sum (range 2) fun m _=>hi (h.cou (continuous_const (y:=nu n m))).1).mp (m i 0)).to (fun x=>by simp [q,SN,sum_mul]) rfl
  have c (i) (j) (k:j∈Iio i):HI (fun x=>iv (rr (x j) (x i))*f x^2) (Ex f fun x=>iv (rr (x 1) (x 0))) :=
    (((hi (h.cou (continuous_apply 0)).1).mp (m 1 i)).mp (m 0 j)).to (fun x=>by
      --> i j : Fin 4;  k : j ∈ Iio i;  x : Y
      --> ⊢ iv (rr (Fin.tail ((x ∘ ⇑(Equiv.swap 0 j)) ∘ ⇑(Equiv.swap 1 i)) 0) (((x ∘ ⇑(Equiv.swap 0 j)) ∘ ⇑(Equiv.swap 1 i)) 0)) * f ((x ∘ ⇑(Equiv.swap 0 j)) ∘ ⇑(Equiv.swap 1 i)) ^ 2 = iv (rr (x j) (x i)) * f x ^ 2
      have:Equiv.swap 0 j (Equiv.swap 1 i (Fin.succ 0))=i∧Equiv.swap 0 j (Equiv.swap 1 i 0)=j := by clear x;revert i j;/-> ⊢ ∀ (i j : Fin 4), j ∈ Iio i → … -/ decide
      simp only [q,Fin.tail,Function.comp_apply,this];rw [rrs]) rfl
  refine (((HI.sum univ fun i _=>((a i).mul (1/2)).add ((HI.sum _ (c i)).sub (b i))).add (h.n.mul enuc)).to (fun x=>?_) ?_).2
  --> x : Y
  --> ⊢ ∑ i, (1 / 2 * KE i f x + (∑ i_1 < i, iv (rr (x i_1) (x i)) * f x ^ 2 - SN iv (x i) * f x ^ 2)) + enuc * f x ^ 2 = …
  · congr 1;sc;rw [←sum_mul];/-> i✝ : Fin 4;  a✝ : i✝ ∈ univ  ⊢ 1 / 2 * KE i✝ f x + ((∑ i < i✝, iv (rr (x i) (x i✝))) * f x ^ 2 - SN iv (x i✝) * f x ^ 2) = KE i✝ f x / 2 + (∑ j < i✝, iv (rr (x j) (x i✝)) - SN iv (x i✝)) * f x ^ 2 -/ ring
  --> ⊢ ∑ i, ((1 / 2 * ∫ (x : Y), KE 0 f x) + ((∑ i < i, Ex f fun x => iv (rr (x 1) (x 0))) - ∑ n ∈ range 3, ∑ m ∈ range 2, Ex f fun x => iv (rr (nu n m) (x 0)))) + enuc * ∫ (x : Y), f x ^ 2 = En f
  simp [En,Fin.sum_univ_four];ring
def UB (E:ℝ) (x:Y) := 6*Vg (rr (x 1) (x 0))-4*SN Vl (x 0)+(enuc-E)
lemma SC.up (h:SC f) (E):En f-E*∫x,f x^2≤2.00012*(∫x,KE 0 f x)+Ex f (UB E) := by
  have a:Ex f (fun x=>iv (rr (x 1) (x 0)))≤Ex f (fun x=>Vg (rr (x 1) (x 0)))+_ := (h.cou (continuous_apply 0)).2
  --> a : (Ex f fun x => iv (rr (x 1) (x 0))) ≤ (Ex f fun x => Vg (rr (x 1) (x 0))) + dl * (4 * ∫ (x : Y), KE 0 f x)
  have I (n m):=h.i fun x=>Vl (rr (nu n m) (x 0))
  --> I : ∀ (n m : ℕ), HI (fun x => Vl (rr (nu n m) (x 0)) * f x ^ 2) (Ex f fun x => Vl (rr (nu n m) (x 0)))
  have b:=sum_le_sum (s:=range 3) fun n _=>sum_le_sum (s:=range 2) fun m _=>(I n m).le (hi (h.cou (continuous_const (y:=nu n m))).1) ((aer (continuous_const (y:=nu n m))).mono fun x e=>by
    --> n : ℕ;  x✝¹ : n ∈ range 3;  m : ℕ;  x✝ : m ∈ range 2;  x : Y;  e : 0 < rr (nu n m) (x 0)
    --> ⊢ Vl (rr (nu n m) (x 0)) * f x ^ 2 ≤ iv (rr (nu n m) (x 0)) * f x ^ 2
    have:=vlP (Real.sqrt_pos.2 e);rw [Real.sq_sqrt e.le] at this;/-> this : Vl (rr (nu n m) (x 0)) ≤ 1 / √(rr (nu n m) (x 0)) -/ exact mul_le_mul_of_nonneg_right this (sq_nonneg _))
  --> b : (∑ i ∈ range 3, ∑ i_1 ∈ range 2, Ex f fun x => Vl (rr (nu i i_1) (x 0))) ≤ ∑ i ∈ range 3, ∑ i_1 ∈ range 2, ∫ (x : Y), iv (rr (nu i i_1) (x 0)) * f x ^ 2
  have c:Ex f (UB E)=_ := (((((h.i fun x=>Vg (rr (x 1) (x 0))).mul 6).sub ((HI.sum (range 3) fun n _=>.sum (range 2) fun m _=>I n m).mul 4)).add (h.n.mul (enuc-E))).to (fun x=>by simp only [←sum_mul,UB,SN];ring) rfl).2
  --> c : Ex f (UB E) = ((6 * Ex f fun x => Vg (rr (x 1) (x 0))) - 4 * ∑ i ∈ range 3, ∑ i_1 ∈ range 2, Ex f fun x => Vl (rr (nu i i_1) (x 0))) + (enuc - E) * ∫ (x : Y), f x ^ 2
  have:0≤∫x,KE 0 f x := by unfold KE;/-> ⊢ 0 ≤ ∫ (x : Y), ∑ k, pD 0 k f x ^ 2 -/ positivity
  rw [c];simp only [En,Ex,dl] at a b ⊢;linarith
lemma cutoff (h:ContDiff ℝ (⊤:ℕ∞) f) (s:Sy f) {B:Y→ℝ} (n:Integrable fun x=>f x^2) (k:∀k,Integrable fun x=>pD 0 k f x^2) (b:Integrable fun x=>B x*f x^2) (e:2.00012*(∫x,KE 0 f x)+Ex f B<0):
    ∃g,SC g∧Sy g∧2.00012*(∫x,KE 0 g x)+Ex g B<0 := by
  let c (x:Y):=smoothTransition (1-∑i,rr 0 (x i))
  have cs:ContDiff ℝ (⊤:ℕ∞) c := smoothTransition.contDiff.comp (by unfold rr;/-> ⊢ ContDiff ℝ ↑⊤ fun x => 1 - ∑ i, ∑ i_1, (x i i_1 - 0 i_1) ^ 2 -/ fun_prop)
  have cc:HasCompactSupport c := .intro (isCompact_closedBall 0 1) fun x m=>smoothTransition.zero_of_nonpos (by
    --> x : Y;  m : x ∉ Metric.closedBall 0 1  ⊢ 1 - ∑ i, rr 0 (x i) ≤ 0
    contrapose! m;simp only [mem_closedBall_zero_iff,pi_norm_le_iff_of_nonneg zero_le_one];intro i j
    --> m : 0 < 1 - ∑ i, rr 0 (x i);  i : Fin 4;  j : Fin 3  ⊢ ‖x i j‖ ≤ 1
    exact (sq_le_one_iff_abs_le_one _).1 (by linarith [sqrr (x i) j,single_le_sum (fun i _=>rr0 0 (x i)) (mem_univ i)]))
  have c0:c 0=1 := by simp [c,rr]
  have c1 (x):c x^2≤1 := pow_le_one₀ (smoothTransition.nonneg _) (smoothTransition.le_one _)
  have sy (t:ℝ):Sy fun x=>c (t•x)*f x := ⟨fun i j e x=>by simp [c,s.1 i j e,Equiv.sum_comp (Equiv.swap i j) fun i=>rr 0 (t•x i)],fun x=>by simp only [c,s.2,Pi.smul_apply,←map_smul,rfr,map_zero,mul_neg]⟩
  clear_value c
  have d (t:ℝ) (k x):pD 0 k (fun x=>c (t•x)*f x) x=c (t•x)*pD 0 k f x+t*pD 0 k c (t•x)*f x := by
    have:=((cs.differentiable (by simp) _).hasFDerivAt.comp x ((hasFDerivAt_id (𝕜:=ℝ) x).const_smul t)).mul (h.differentiable (by simp) x).hasFDerivAt
    --> this : HasFDerivAt (c ∘ (t • id) * f) ((c ∘ (t • id)) x • fderiv ℝ f x + f x • fderiv ℝ c ((t • id) x) ∘SL (t • ContinuousLinearMap.id ℝ Y)) x
    refine (congrArg (· (Pi.single 0 (Pi.single k 1))) this.fderiv).trans ?_;simp [pD];/-> ⊢ f x * (t * (fderiv ℝ c (t • x)) (Pi.single 0 (Pi.single k 1))) = t * (fderiv ℝ c (t • x)) (Pi.single 0 (Pi.single k 1)) * f x -/ ring
  have:=h.continuous;have:=cs.continuous;have:=pDc h 0;have:=pDc cs 0
  --> this✝² : Continuous f;  this✝¹ : Continuous c;  this✝ : ∀ (k : Fin 3), Continuous (pD 0 k f)
  --> this : ∀ (k : Fin 3), Continuous (pD 0 k c)
  choose C hC using fun k=>(pDc cs 0 k).bounded_above_of_compact_support (cc.fderiv_apply ℝ _)
  --> C : Fin 3 → ℝ;  hC : ∀ (k : Fin 3) (x : Y), ‖pD 0 k c x‖ ≤ C k
  have u:ContinuousAt (fun t:ℝ=>∫x,KE 0 (fun x=>c (t•x)*f x) x) 0 := by
    simp only [KE,d]
    --> ⊢ ContinuousAt (fun t => ∫ (x : Y), ∑ x_1, (c (t • x) * pD 0 x_1 f x + t * pD 0 x_1 c (t • x) * f x) ^ 2) 0
    refine continuousAt_of_dominated (bound:=fun x=>∑k,(2*pD 0 k f x^2+2*C k^2*f x^2)) (.of_forall fun t=>Continuous.aestronglyMeasurable (by fun_prop)) ?_ (integrable_finset_sum _ fun i _=>((k i).const_mul _).add (n.const_mul _)) (.of_forall fun x=>Continuous.continuousAt (by fun_prop))
    --> ⊢ ∀ᶠ (x : ℝ) in nhds 0, ∀ᵐ (a : Y), ‖∑ x_1, (c (x • a) * pD 0 x_1 f a + x * pD 0 x_1 c (x • a) * f a) ^ 2‖ ≤ ∑ k, (2 * pD 0 k f a ^ 2 + 2 * C k ^ 2 * f a ^ 2)
    filter_upwards [Icc_mem_nhds (neg_one_lt_zero (R:=ℝ)) one_pos] with t m
    --> t : ℝ;  m : t ∈ Set.Icc (-1) 1
    --> ⊢ ∀ᵐ (a : Y), ‖∑ x, (c (t • a) * pD 0 x f a + t * pD 0 x c (t • a) * f a) ^ 2‖ ≤ …
    refine .of_forall fun x=>?_;rw [Real.norm_of_nonneg (by positivity)];refine sum_le_sum fun k _=>?_
    --> x : Y;  k : Fin 3;  x✝ : k ∈ univ
    --> ⊢ (c (t • x) * pD 0 k f x + t * pD 0 k c (t • x) * f x) ^ 2 ≤ 2 * pD 0 k f x ^ 2 + 2 * C k ^ 2 * f x ^ 2
    have:|t*pD 0 k c (t•x)|≤C k := by rw [abs_mul];/-> ⊢ |t| * |pD 0 k c (t • x)| ≤ C k -/ exact (mul_le_of_le_one_left (abs_nonneg _) (abs_le.2 m)).trans (hC k _)
    have:=pow_le_pow_left₀ (abs_nonneg _) this 2;rw [sq_abs] at this
    --> this : (t * pD 0 k c (t • x)) ^ 2 ≤ C k ^ 2
    linarith [mul_le_mul_of_nonneg_right this (sq_nonneg (f x)),mul_le_mul_of_nonneg_right (c1 (t•x)) (sq_nonneg (pD 0 k f x)),sq_nonneg (c (t•x)*pD 0 k f x-t*pD 0 k c (t•x)*f x)]
  have v:Continuous fun t:ℝ=>Ex (fun x=>c (t•x)*f x) B := by
    simp only [Ex,mul_pow,mul_left_comm (B _)]
    --> ⊢ Continuous fun t => ∫ (x : Y), c (t • x) ^ 2 * (B x * f x ^ 2)
    exact continuous_of_dominated (fun t=>(Continuous.aestronglyMeasurable (by fun_prop)).fun_mul b.1) (fun t=>.of_forall fun x=>by rw [norm_mul];exact mul_le_of_le_one_left (norm_nonneg _) (by simpa using c1 (t•x))) b.norm (.of_forall fun x=>by fun_prop)
  obtain ⟨t,p,q⟩:=(((u.const_mul 2.00012).add v.continuousAt).eventually_lt (continuousAt_const (y:=0)) (by simpa [c0] using e)).exists_gt
  --> t : ℝ;  p : 0 < t
  --> q : ((fun x => 2.00012 * ∫ (x_1 : Y), KE 0 (fun x_2 => c (x • x_2) * f x_2) x_1) + fun t => Ex (fun x => c (t • x) * f x) B) t < 0
  exact ⟨_,⟨by simp only [Pi.mul_def];fun_prop,(cc.comp_smul p.ne').mul_right⟩,sy t,q⟩

end Z
end
noncomputable section
namespace Z
open MeasureTheory Finset Numerics
open Real hiding sqrt
set_option maxHeartbeats 400000
set_option autoImplicit false
def ug (p:ℕ) := tp fun d=>pg 1 (ua p) (ub p d)
def uo (i:ℕ) (x:X) := ∑p∈range un,uc i p*ug p x
def UP (g:ℕ→X→ℝ) (x:Y) := ∑i∈range um,∑j∈range um,∑a∈range um,∑b∈range um,ud i j a b*(g i (x 0)*uo j (x 1)*uo a (x 2)*uo b (x 3))
lemma ugg (p q x):ug p x*ug q x=tp (fun d=>pg 1 (ua p+ua q) (ub p d+ub q d)) x := by simp [ug,tp,←prod_mul_distrib,pgm]
lemma gsh {a v:ℝ} (h:0<a) (k:0≤v) (b c):∫t,exp (-v*(t-c)^2)*pg 1 a b t=exp (-v*c^2)*m0 (a+v) (b+2*v*c) := by
  rw [←pg1 (by positivity),←integral_const_mul];congr 1;ext t;simp [pg,←exp_add];/-> t : ℝ  ⊢ -(v * (t - c) ^ 2) + (-(a * t ^ 2) + b * t) = -(v * c ^ 2) + ((-v + -a) * t ^ 2 + (b + 2 * v * c) * t) -/ ring
lemma gsh2 {a v:ℝ} (h:0<a) (k:0≤v) (b c):∫t,exp (-v*(t-c)^2)*pg 1 a b t=m0 a b*√(a/(a+v))*exp (-(v*a/(a+v))*(c-b/(2*a))^2) := by
  rw [gsh h k,m0,m0,mul_left_comm,mul_right_comm √(π/a),←Real.sqrt_mul (by positivity),mul_assoc √_];simp only [←exp_add];congr 2 <;> field_simp;/-> ⊢ 2 ^ 2 * a * (-(v * c ^ 2 * 4 * (a + v)) + (b + v * c * 2) ^ 2) = b ^ 2 * 2 ^ 2 * (a + v) + -(v * 4 * (c * 2 * a - b) ^ 2) -/ ring
lemma gsh3 {a c v:ℝ} (h:0<a) (g:0<c) (k:0≤v) (b d):∫s,pg 1 a b s*∫t,exp (-v*(t-s)^2)*pg 1 c d t=m0 a b*m0 c d*(√(1/(1+v*(1/a+1/c)))*exp (-v*(1/(1+v*(1/a+1/c)))*(b/(2*a)-d/(2*c))^2)) := by
  simp only [gsh2 g k,mul_comm (pg ..),mul_assoc _ (exp _),integral_const_mul];rw [gsh2 h (by positivity)]
  --> ⊢ m0 c d * √(c / (c + v)) * (m0 a b * √(a / (a + v * c / (c + v))) * rexp (-(v * c / (c + v) * a / (a + v * c / (c + v))) * (d / (2 * c) - b / (2 * a)) ^ 2)) = …
  rw [show ∀a b c d e:ℝ,a*b*(c*d*e)=c*a*(b*d*e) by intros;ring,←Real.sqrt_mul (by positivity)];/-> ⊢ m0 a b * m0 c d * (√(c / (c + v) * (a / (a + v * c / (c + v)))) * …) = … -/ congr 3 <;> field_simp <;> ring
lemma HI.pr {α β} [MeasureSpace α] [MeasureSpace β] [SFinite (volume:Measure α)] [SFinite (volume:Measure β)] {f:α→ℝ} {g:β→ℝ} {a b} (h:HI f a) (k:HI g b):HI (fun p:α×β=>f p.1*g p.2) (a*b) := ⟨h.1.mul_prod k.1,h.2▸k.2▸integral_prod_mul f g⟩
lemma ubi {B:X→ℝ} {g:ℕ→X→ℝ} {m:ℕ→ℕ→ℝ} (h:∀p∈range un,∀q∈range un,HI (fun x=>B x*(g p x*g q x)) (m p q)) (i k):
    HI (fun x=>B x*((∑p∈range un,uc i p*g p x)*∑p∈range un,uc k p*g p x)) (∑p∈range un,uc i p*∑q∈range un,uc k q*m p q) :=
  (HI.sum _ fun p a=>(HI.sum _ fun q b=>(h p a q b).mul (uc k q)).mul (uc i p)).to (fun x=>by rw [sum_mul];simp only [mul_sum];sc;ring) rfl
def GG (m:ℕ→ℕ→ℕ→ℕ→ℝ) := ∑i∈range um,∑j∈range um,∑k∈range um,∑l∈range um,G3 i j k l*m i k j l
lemma UPs:ContDiff ℝ (⊤:ℕ∞) (UP uo) := by unfold UP;simp only [uo,ug,tp,pg,Polynomial.eval_one,Fin.prod_univ_three];fun_prop
variable [Fact Facts]
lemma ua0 {p} (h:p∈range un):0<ua p := (F_ua p (mem_range.1 h)).1
lemma ugD {p} (h:p∈range un):D (ug p) := tpD fun _=>pgD _ (ua0 h) _
lemma uoD (i):D (uo i) := D.sum fun _ h=>(ugD h).lm (.const _)
lemma uSI (p) (a:p∈range un) (q) (b:q∈range un):HI (fun x=>1*(ug p x*ug q x)) (uS p q) :=
  ⟨((ugD a).mul (ugD b).t).int.const_mul _,by simp only [one_mul,ugg,tpI,pg1 (add_pos (ua0 a) (ua0 b)),uS,prod_range]⟩
lemma oSI (i k):HI (fun x=>uo i x*uo k x) (oS i k) := (ubi uSI i k).to (fun _=>one_mul _) rfl
lemma UPI {B:X×X→ℝ} {g:ℕ→X→ℝ} {m} (h:∀i k j l,HI (fun p:X×X=>B p*(g i p.1*g k p.1*(uo j p.2*uo l p.2))) (m i k j l)):HI (fun x=>B (x 0,x 1)*UP g x^2) (GG m) := by
  have i:=MeasurePreserving.id (volume:Measure X)
  --> i : MeasurePreserving id volume volume
  have mp:MeasurePreserving fun x:Y=>((x 0,x 1),(x 2,x 3)) :=
    (volume_preserving_prodAssoc (α₁:=X) (β₁:=X) (γ₁:=X×X)).symm.comp ((i.prod ((i.prod (volume_preserving_finTwoArrow X)).comp (volume_preserving_piFinSuccAbove (fun _:Fin 3=>X) 0))).comp (volume_preserving_piFinSuccAbove (fun _:Fin 4=>X) 0))
  refine (HI.sum (range um) fun i _=>.sum (range um) fun j _=>.sum (range um) fun k _=>.sum (range um) fun l _=>.sum (range um) fun a _=>.sum (range um) fun b _=>.sum (range um) fun c _=>.sum (range um) fun e _=>(((h i k j l).pr ((oSI a c).pr (oSI b e))).mp mp).mul (ud i j a b*ud k l c e)).to (fun x=>?_) ?_
  --> x : Y  ⊢ (long)
  · have e (b:ℝ) (f g:ℕ→ℕ→ℝ):b*((∑i∈range um,∑j∈range um,f i j)*∑i∈range um,∑j∈range um,g i j)=∑i∈range um,∑j∈range um,∑k∈range um,∑l∈range um,b*(f i j*g k l) := by simp only [sum_mul];/-> ⊢ b * ∑ x ∈ range um, ∑ i ∈ range um, f x i * … = … -/ simp only [mul_sum]
    rw [sq,UP,e];sc;rw [e];sc;/-> i✝⁷ : ℕ;  a✝⁷ : i✝⁷ ∈ range um;  i✝⁶ : ℕ;  a✝⁶ : i✝⁶ ∈ range um;  i✝⁵ : ℕ;  a✝⁵ : i✝⁵ ∈ range um;  i✝⁴ : ℕ;  a✝⁴ : i✝⁴ ∈ range um;  i✝³ : ℕ;  a✝³ : i✝³ ∈ range um;  i✝² : ℕ;  a✝² : i✝² ∈ range um;  i✝¹ : ℕ;  a✝¹ : i✝¹ ∈ range um;  i✝ : ℕ;  a✝ : i✝ ∈ range um  ⊢ (long) -/ ring
  --> ⊢ ∑ i ∈ range um, ∑ i_1 ∈ range um, ∑ i_2 ∈ range um, ∑ i_3 ∈ range um, ∑ i_4 ∈ range um, ∑ i_5 ∈ range um, ∑ i_6 ∈ range um, ∑ i_7 ∈ range um, ud i i_1 i_4 i_5 * ud i_2 i_3 i_6 i_7 * (m i i_2 i_1 i_3 * (oS i_4 i_6 * oS i_5 i_7)) = GG m
  unfold GG;sc;simp only [G3,G2,G1,mul_sum,sum_mul];sc;ring
lemma UP1 {B:X→ℝ} {g:ℕ→X→ℝ} {m:ℕ→ℕ→ℝ} (h:∀p∈range un,∀q∈range un,HI (fun x=>B x*(g p x*g q x)) (m p q)):
    HI (fun x=>B (x 0)*UP (fun i x=>∑p∈range un,uc i p*g p x) x^2) (GG fun i k j l=>(∑p∈range un,uc i p*∑q∈range un,uc k q*m p q)*oS j l) :=
  UPI (B:=fun p=>B p.1) fun i k j l=>((ubi h i k).pr (oSI j l)).to (fun _=>mul_assoc ..) rfl
lemma E5e (i k j l):EK 27 vc va (fun x=>uo i x*uo k x) (fun x=>uo j x*uo l x)=E5 i k j l := by
  have L (i k) {v} (d:D v):EK 27 vc va (fun x=>uo i x*uo k x) v=∑p∈range un,uc i p*∑q∈range un,uc k q*EK 27 vc va v fun x=>ug p x*ug q x := by
    simp only [uo.eq_1 i,sum_mul,mul_assoc];rw [EKs (fun _ h=>(ugD h).mul (uoD k).t) d];refine sum_congr rfl fun p a=>?_
    --> p : ℕ;  a : p ∈ range un  ⊢ uc i p * EK 27 vc va (fun x => ug p x * uo k x) v = …
    simp only [uo,mul_sum _ _ (ug _ _),mul_left_comm (ug _ _)];rw [EKs (fun _ h=>(ugD a).mul (ugD h).t) d];/-> ⊢ uc i p * ∑ i ∈ range un, uc k i * EK 27 vc va (fun x => ug p x * ug i x) v = … -/ simp only [EKc _ _ _ v]
  rw [L i k ((uoD j).mul (uoD l).t)];refine sum_congr rfl fun p a=>congrArg _ (sum_congr rfl fun q b=>congrArg _ ?_)
  --> p : ℕ;  a : p ∈ range un;  q : ℕ;  b : q ∈ range un
  --> ⊢ (EK 27 vc va (fun x => uo j x * uo l x) fun x => ug p x * ug q x) = E3 j l (ui p q)
  rw [L j l ((ugD a).mul (ugD b).t)];refine sum_congr rfl fun r c=>congrArg _ (sum_congr rfl fun s d=>congrArg _ ?_)
  --> r : ℕ;  c : r ∈ range un;  s : ℕ;  d : s ∈ range un
  --> ⊢ (EK 27 vc va (fun x => ug p x * ug q x) fun x => ug r x * ug s x) = E1 (ui p q) (ui r s)
  trans uE p q r s
  --> ⊢ (EK 27 vc va (fun x => ug p x * ug q x) fun x => ug r x * ug s x) = uE p q r s
  · have u:=add_pos (ua0 a) (ua0 b);have v:=add_pos (ua0 c) (ua0 d)
    --> u : 0 < ua p + ua q;  v : 0 < ua r + ua s
    simp only [ugg];rw [uE,uK,mul_sum];refine sum_congr rfl fun w m=>?_
    --> w : ℕ;  m : w ∈ range 27
    --> ⊢ (vc w * EG (va w) (fun x => tp (fun d => pg 1 (ua p + ua q) (ub p ↑d + ub q ↑d)) x) fun x => tp (fun d => pg 1 (ua r + ua s) (ub r ↑d + ub s ↑d)) x) = uS p q * uS r s * (vc w * uk (va w) (∑ d ∈ range 3, (uP p q d - uP r s d) ^ 2) (1 / (1 + va w * (1 / (ua p + ua q) + 1 / (ua r + ua s)))))
    have z:=(vv w (mem_range.1 m)).1
    --> z : 0 ≤ va w
    rw [EGt z (tpD fun _=>pgD _ u _) (tpD fun _=>pgD _ v _)]
    --> ⊢ vc w * ∏ i, ∫ (s_1 : ℝ), pg 1 (ua p + ua q) (ub p ↑i + ub q ↑i) s_1 * ∫ (t : ℝ), rexp (-va w * (t - s_1) ^ 2) * pg 1 (ua r + ua s) (ub r ↑i + ub s ↑i) t = …
    simp only [gsh3 u v z,uk,uS,uP,mul_sum,exp_sum,prod_range,Fin.prod_univ_three];first|ring1|(have tt:0≤1/(1+va w*(1/(ua p+ua q)+1/(ua r+ua s))) := (by positivity);generalize 1/(1+va w*(1/(ua p+ua q)+1/(ua r+ua s)))=t at tt ⊢;rw [show t*√t=√t^2*√t by rw [Real.sq_sqrt tt]];ring1)
  --> ⊢ uE p q r s = E1 (ui p q) (ui r s)
  have x (p q r s):uE p q r s=uE q p r s := by simp only [uE,uS,uP,add_comm]
  have y (p q r s):uE p q r s=uE r s p q := by unfold uE;rw [mul_comm (uS p q),add_comm];congr 2;sc;/-> a✝ : i✝ ∈ range 3  ⊢ (uP p q i✝ - uP r s i✝) ^ 2 = (uP r s i✝ - uP p q i✝) ^ 2 -/ ring
  have z (a b):E1 a b=uE (u1 a) (u2 a) (u1 b) (u2 b) := by unfold E1 E0;split_ifs;rfl;exact y ..;/-> h✝¹ : ¬b ≤ a;  h✝ : ¬a ≤ b  ⊢ 0 = uE (u1 a) (u2 a) (u1 b) (u2 b) -/ omega
  rw [mem_range] at a b c d;rw [z]
  --> a : p < un;  b : q < un;  c : r < un;  d : s < un
  --> ⊢ uE p q r s = uE (u1 (ui p q)) (u2 (ui p q)) (u1 (ui r s)) (u2 (ui r s))
  have w (p q):uE p q r s=uE p q s r := by rw [y,x,y]
  rcases F_ui p a q b with e|e <;> rcases F_ui r c s d with f|f <;> simp only [e,f,w,x p q]
lemma ugd (p k x):pd k (ug p) x=(ub p k-2*ua p*x k)*ug p x := by
  rw [ug,tpd fun _=>pgd _ _ _];/-> ⊢ tp (fun j => if j = k then pg (dP (ua p) (ub p ↑j) 1) (ua p) (ub p ↑j) else pg 1 (ua p) (ub p ↑j)) x = (ub p ↑k - 2 * ua p * x k) * tp (fun d => pg 1 (ua p) (ub p ↑d)) x -/ fin_cases k <;> simp [tp,Fin.prod_univ_three,pg,dP] <;> ring
lemma uTI (k:Fin 3) (p) (a:p∈range un) (q) (b:q∈range un):HI (fun x=>1*(pd k (ug p) x*pd k (ug q) x)) (uS p q*((ub p k-2*ua p*uP p q k)*(ub q k-2*ua q*uP p q k)+2*ua p*ua q/(ua p+ua q))) := by
  refine ⟨(((ugD a).d k).mul ((ugD b).d k).t).int.const_mul _,?_⟩
  --> ⊢ ∫ (x : X), … x = uS p q * …
  have u:=add_pos (ua0 a) (ua0 b)
  --> u : 0 < ua p + ua q
  have e (x):1*(pd k (ug p) x*pd k (ug q) x)=tp (fun d t=>pg 1 (ua p+ua q) (ub p d+ub q d) t*if d=k then (ub p k-2*ua p*t)*(ub q k-2*ua q*t) else 1) x := by
    rw [ugd,ugd,mul_mul_mul_comm,ugg];simp only [tp,prod_mul_distrib,Fintype.prod_ite_eq'];/-> ⊢ 1 * ((ub p ↑k - 2 * ua p * x k) * (ub q ↑k - 2 * ua q * x k) * ∏ x_1, pg 1 (ua p + ua q) (ub p ↑x_1 + ub q ↑x_1) (x x_1)) = (∏ x_1, pg 1 (ua p + ua q) (ub p ↑x_1 + ub q ↑x_1) (x x_1)) * ((ub p ↑k - 2 * ua p * x k) * (ub q ↑k - 2 * ua q * x k)) -/ ring
  simp only [e,tpI];rw [uS,prod_range,←Fintype.prod_ite_eq' k fun _=>_*_+2*ua p*ua q/(ua p+ua q),←prod_mul_distrib]
  --> ⊢ (∏ i, ∫ (t : ℝ), pg 1 (ua p + ua q) (ub p ↑i + ub q ↑i) t * if i = k then (ub p ↑k - 2 * ua p * t) * (ub q ↑k - 2 * ua q * t) else 1) = ∏ x, m0 (ua p + ua q) (ub p ↑x + ub q ↑x) * if x = k then … + 2 * ua p * ua q / (ua p + ua q) else 1
  refine prod_congr rfl fun d _=>?_;split_ifs with h
  --> d : Fin 3;  x✝ : d ∈ univ;  h : d = k
  --> ⊢ ∫ (t : ℝ), pg 1 (ua p + ua q) (ub p ↑d + ub q ↑d) t * ((ub p ↑k - 2 * ua p * t) * (ub q ↑k - 2 * ua q * t)) = m0 (ua p + ua q) (ub p ↑d + ub q ↑d) * (… + 2 * ua p * ua q / (ua p + ua q))
  · subst h
    --> e : ∀ (x : X), 1 * (pd d (ug p) x * pd d (ug q) x) = tp (fun d_1 t => pg 1 (ua p + ua q) (ub p ↑d_1 + ub q ↑d_1) t * if d_1 = d then (ub p ↑d - 2 * ua p * t) * (ub q ↑d - 2 * ua q * t) else 1) x
    --> ⊢ ∫ (t : ℝ), … * ((ub p ↑d - 2 * ua p * t) * (ub q ↑d - 2 * ua q * t)) = … * ((ub p ↑d - 2 * ua p * uP p q ↑d) * (ub q ↑d - 2 * ua q * uP p q ↑d) + 2 * ua p * ua q / (ua p + ua q))
    have I (n):HI _ (gm _ _ n):=hi (pgi (PX^n) u (ub p d+ub q d))
    --> I : ∀ (n : ℕ), HI (pg (PX ^ n) (ua p + ua q) (ub p ↑d + ub q ↑d)) (gm (ua p + ua q) (ub p ↑d + ub q ↑d) n)
    refine (((((I 0).mul (ub p d*ub q d)).sub ((I 1).mul (2*ua p*ub q d+2*ua q*ub p d))).add ((I 2).mul (4*ua p*ua q))).to (fun t=>by simp [pg];ring) ?_).2
    --> ⊢ ub p ↑d * ub q ↑d * gm (ua p + ua q) (ub p ↑d + ub q ↑d) 0 - (2 * ua p * ub q ↑d + 2 * ua q * ub p ↑d) * gm (ua p + ua q) (ub p ↑d + ub q ↑d) 1 + 4 * ua p * ua q * gm (ua p + ua q) (ub p ↑d + ub q ↑d) 2 = …
    simp [gmr u,gm0 u,uP];field_simp;/-> ⊢ … * ((ua p + ua q) * 2 ^ 2 * (ub p ↑d * ub q ↑d * (ua p + ua q) - (ub p ↑d + ub q ↑d) * (ub q ↑d * ua p + ub p ↑d * ua q)) + ua p * ua q * 4 * ((ub p ↑d + ub q ↑d) ^ 2 + (ua p + ua q) * 2)) = m0 (ua p + ua q) (ub p ↑d + ub q ↑d) * 2 ^ 2 * ((ub p ↑d * (ua p + ua q) - ua p * (ub p ↑d + ub q ↑d)) * (ub q ↑d * (ua p + ua q) - ua q * (ub p ↑d + ub q ↑d)) + ua p * ua q * (ua p + ua q) * 2) -/ ring
  --> d : Fin 3;  x✝ : d ∈ univ;  h : ¬d = k
  --> ⊢ ∫ (t : ℝ), pg 1 (ua p + ua q) (ub p ↑d + ub q ↑d) t * 1 = m0 (ua p + ua q) (ub p ↑d + ub q ↑d) * 1
  simp [pg1 u]
lemma uVI (p) (a:p∈range un) (q) (b:q∈range un):HI (fun x=>SN Vl x*(ug p x*ug q x)) (0.50003*∑k:Fin 3,uS p q*((ub p k-2*ua p*uP p q k)*(ub q k-2*ua q*uP p q k)+2*ua p*ua q/(ua p+ua q))-uH p q) := by
  refine (HI.sum (range 3) fun n _=>.sum (range 2) fun m _=>.sum (range 27) fun w h=>(hi (((ugD a).mul (ugD b).t).lm (T.gr (vv w (mem_range.1 h)).1 (nu n m))).int).mul (vl w)).to (fun x=>by simp only [SN,Vl,sum_mul,mul_assoc]) ?_
  --> ⊢ ∑ i ∈ range 3, ∑ i_1 ∈ range 2, ∑ i_2 ∈ range 27, vl i_2 * ∫ (x : X), rexp (-va i_2 * rr (nu i i_1) x) * (ug p x * ug q x) = … - uH p q
  conv_rhs=>rw [uH,sum_range,sub_sub_cancel]
  --> ⊢ … = ∑ n ∈ range 3, ∑ m ∈ range 2, ∑ w ∈ range 27, vl w * ∏ d ∈ range 3, rexp (-va w * nc d (if d = 2 then m else n) ^ 2) * m0 (ua p + ua q + va w) (ub p d + ub q d + 2 * va w * nc d (if d = 2 then m else n))
  sc;rename_i n _ m _ w h;congr 1
  --> n : ℕ;  a✝¹ : n ∈ range 3;  m : ℕ;  a✝ : m ∈ range 2;  w : ℕ;  h : w ∈ range 27
  --> ⊢ ∫ (x : X), rexp (-va w * rr (nu n m) x) * (ug p x * ug q x) = …
  have e (d:Fin 3):nc d (if d.1=2 then m else n)=nu n m d := by fin_cases d <;> rfl
  simp only [prod_range,e,←gsh (add_pos (ua0 a) (ua0 b)) (vv w (mem_range.1 h)).1];rw [←tpI]
  --> ⊢ … = ∫ (x : X), tp (fun x t => rexp (-va w * (t - nu n m x) ^ 2) * pg 1 (ua p + ua q) (ub p ↑x + ub q ↑x) t) x
  simp only [ugg,tp,rr,mul_sum,exp_sum,prod_mul_distrib]
lemma UPy:Sy (UP uo) := by
  have F {i j k l} (a:i∈range um) (b:j∈range um) (c:k∈range um) (d:l∈range um):=F_ud i (mem_range.1 a) j (mem_range.1 b) k (mem_range.1 c) l (mem_range.1 d)
  --> F : ∀ {i j k l : ℕ}, i ∈ range um → j ∈ range um → k ∈ range um → l ∈ range um → ud j i k l = -ud i j k l ∧ ud i k j l = -ud i j k l ∧ ud i j l k = -ud i j k l ∧ ud i j k l * (us i * us j * us k * us l) = -ud i j k l
  constructor
  --> ⊢ ∀ (i j : Fin 4), i ≠ j → ∀ (x : Fin 4 → X), UP uo (x ∘ ⇑(Equiv.swap i j)) = -UP uo x
  · obtain ⟨g,e,A⟩:∃g:X→X→X→X→ℝ,(∀x,UP uo x=g (x 0) (x 1) (x 2) (x 3))∧AS g := by
      refine ⟨fun x y z w=>UP uo ![x,y,z,w],fun _=>rfl,fun x y z w=>?_⟩
      --> x y z w : X
      --> ⊢ (fun x y z w => UP uo ![x, y, z, w]) y x z w = -(fun x y z w => UP uo ![x, y, z, w]) x y z w ∧ (fun x y z w => UP uo ![x, y, z, w]) x z y w = -(fun x y z w => UP uo ![x, y, z, w]) x y z w ∧ (fun x y z w => UP uo ![x, y, z, w]) x y w z = -(fun x y z w => UP uo ![x, y, z, w]) x y z w
      simp only [UP,Matrix.cons_val,←sum_neg_distrib];refine ⟨?_,?_,?_⟩
      --> ⊢ ∑ i ∈ range um, ∑ j ∈ range um, ∑ a ∈ range um, ∑ b ∈ range um, ud i j a b * (uo i y * uo j x * uo a z * uo b w) = ∑ x_1 ∈ range um, ∑ x_2 ∈ range um, ∑ x_3 ∈ range um, ∑ x_4 ∈ range um, -(ud x_1 x_2 x_3 x_4 * (uo x_1 x * uo x_2 y * uo x_3 z * uo x_4 w))
      · rw [sum_comm];sc;rename_i _ a _ b _ c _ d;rw [(F a b c d).1];/-> i✝³ : ℕ;  a : i✝³ ∈ range um;  i✝² : ℕ;  b : i✝² ∈ range um;  i✝¹ : ℕ;  c : i✝¹ ∈ range um;  i✝ : ℕ;  d : i✝ ∈ range um  ⊢ -ud i✝³ i✝² i✝¹ i✝ * (uo i✝² y * uo i✝³ x * uo i✝¹ z * uo i✝ w) = -(ud i✝³ i✝² i✝¹ i✝ * (uo i✝³ x * uo i✝² y * uo i✝¹ z * uo i✝ w)) -/ ring
      --> ⊢ ∑ i ∈ range um, ∑ j ∈ range um, ∑ a ∈ range um, ∑ b ∈ range um, ud i j a b * (uo i x * uo j z * uo a y * uo b w) = ∑ x_1 ∈ range um, ∑ x_2 ∈ range um, ∑ x_3 ∈ range um, ∑ x_4 ∈ range um, -(ud x_1 x_2 x_3 x_4 * (uo x_1 x * uo x_2 y * uo x_3 z * uo x_4 w))
      · refine sum_congr rfl fun _ a=>?_;rw [sum_comm];sc;rename_i b _ c _ d;rw [(F a b c d).2.1];/-> x✝ : ℕ;  a : x✝ ∈ range um;  i✝² : ℕ;  b : i✝² ∈ range um;  i✝¹ : ℕ;  c : i✝¹ ∈ range um;  i✝ : ℕ;  d : i✝ ∈ range um  ⊢ -ud x✝ i✝² i✝¹ i✝ * (uo x✝ x * uo i✝¹ z * uo i✝² y * uo i✝ w) = -(ud x✝ i✝² i✝¹ i✝ * (uo x✝ x * uo i✝² y * uo i✝¹ z * uo i✝ w)) -/ ring
      --> ⊢ ∑ i ∈ range um, ∑ j ∈ range um, ∑ a ∈ range um, ∑ b ∈ range um, ud i j a b * (uo i x * uo j y * uo a w * uo b z) = ∑ x_1 ∈ range um, ∑ x_2 ∈ range um, ∑ x_3 ∈ range um, ∑ x_4 ∈ range um, -(ud x_1 x_2 x_3 x_4 * (uo x_1 x * uo x_2 y * uo x_3 z * uo x_4 w))
      refine sum_congr rfl fun _ a=>sum_congr rfl fun _ b=>?_;rw [sum_comm];sc;rename_i c _ d;rw [(F a b c d).2.2.1];/-> x✝¹ : ℕ;  a : x✝¹ ∈ range um;  x✝ : ℕ;  b : x✝ ∈ range um;  i✝¹ : ℕ;  c : i✝¹ ∈ range um;  i✝ : ℕ;  d : i✝ ∈ range um  ⊢ -ud x✝¹ x✝ i✝¹ i✝ * (uo x✝¹ x * uo x✝ y * uo i✝ w * uo i✝¹ z) = -(ud x✝¹ x✝ i✝¹ i✝ * (uo x✝¹ x * uo x✝ y * uo i✝¹ z * uo i✝ w)) -/ ring
    intro i j n x
    --> i j : Fin 4;  n : i ≠ j;  x : Fin 4 → X
    have a (x y z w):g z y x w= -g x y z w := by linarith [(A x y z w).1,(A y x z w).2.1,(A y z x w).1]
    have b (x y z w):g x w z y= -g x y z w := by linarith [(A x y z w).2.1,(A x z y w).2.2,(A x z w y).2.1]
    have c (x y z w):g w y z x= -g x y z w := by linarith [(A x y z w).1,b y x z w,(A y w z x).1]
    rw [e,e];/-> ⊢ g ((x ∘ ⇑(Equiv.swap i j)) 0) ((x ∘ ⇑(Equiv.swap i j)) 1) ((x ∘ ⇑(Equiv.swap i j)) 2) ((x ∘ ⇑(Equiv.swap i j)) 3) = -g (x 0) (x 1) (x 2) (x 3) -/ fin_cases i <;> fin_cases j <;> simp [Equiv.swap_apply_def] at n ⊢ <;> first|exact a ..|exact b ..|exact c ..|exact (A ..).1|exact (A ..).2.1|exact (A ..).2.2
  --> ⊢ ∀ (x : Y), (UP uo fun i => (rf 1) ((rf 2) (x i))) = -UP uo x
  have r {i} (h:i∈range um) (x):uo i (rf 1 (rf 2 x))=us i*uo i x := by
    simp only [uo,mul_sum];symm
    --> ⊢ ∑ i_1 ∈ range un, us i * (uc i i_1 * ug i_1 x) = ∑ p ∈ range un, uc i p * ug p ((rf 1) ((rf 2) x))
    refine sum_nbij' ur ur ?_ ?_ ?_ ?_ ?_ <;> intro p m <;> obtain ⟨-,a,b,c,d,e,f,g⟩:=F_ua p (mem_range.1 m) <;> simp [a,b,c,d,e,f,g i (mem_range.1 h),ug,tp,Fin.prod_univ_three,pg,rfe,sg,mul_assoc]
  intro x;simp only [UP,←sum_neg_distrib];sc;rename_i i a j b k c l d
  --> x : Y;  i : ℕ;  a : i ∈ range um;  j : ℕ;  b : j ∈ range um;  k : ℕ;  c : k ∈ range um;  l : ℕ
  --> d : l ∈ range um
  --> ⊢ ud i j k l * (uo i ((rf 1) ((rf 2) (x 0))) * uo j ((rf 1) ((rf 2) (x 1))) * uo k ((rf 1) ((rf 2) (x 2))) * uo l ((rf 1) ((rf 2) (x 3)))) = -(ud i j k l * (uo i (x 0) * uo j (x 1) * uo k (x 2) * uo l (x 3)))
  rw [r a,r b,r c,r d,←neg_mul,←(F a b c d).2.2.2];/-> ⊢ ud i j k l * (us i * uo i (x 0) * (us j * uo j (x 1)) * (us k * uo k (x 2)) * (us l * uo l (x 3))) = ud i j k l * (us i * us j * us k * us l) * … -/ ring
lemma upper {E} (p:0<uD) (e:upp<E):∃g,SC g∧Sy g∧En g<E*∫x,g x^2 := by
  have d (k x):pD 0 k (UP uo) x=UP (fun i x=>∑p∈range un,uc i p*pd k (ug p) x) x := by
    rw [←Matrix.cons_head_tail x,←pDs UPs];generalize Matrix.vecTail x=y
    --> y : Fin 3 → X
    --> ⊢ pd k (fun x => UP uo (Matrix.vecCons x y)) (Matrix.vecHead x) = UP … (Matrix.vecCons (Matrix.vecHead x) y)
    have S {s:Finset ℕ} {f g:ℕ→X→ℝ} (h:∀i∈s,Hd k (f i) (g i)):Hd k (fun x=>∑i∈s,f i x) fun x=>∑i∈s,g i x := fun x=>by
      --> s : Finset ℕ;  f g : ℕ → X → ℝ;  h : ∀ i ∈ s, Hd k (f i) (g i);  x : X
      --> ⊢ ∃ L, HasFDerivAt (fun x => ∑ i ∈ s, f i x) L x ∧ L (Pi.single k 1) = (fun x => ∑ i ∈ s, g i x) x
      choose! L a b using fun i m=>h i m x
      --> L : ℕ → X →L[ℝ] ℝ;  a : ∀ i ∈ s, HasFDerivAt (f i) (L i) x
      --> b : ∀ i ∈ s, (L i) (Pi.single k 1) = g i x
      exact ⟨_,HasFDerivAt.fun_sum a,by simpa using sum_congr rfl b⟩
    have L {f g c} (h:Hd k f g):Hd k (fun x=>c*f x) fun x=>c*g x := ((Hd.const c).mul h).to (by simp)
    have R {f g c} (h:Hd k f g):Hd k (fun x=>f x*c) fun x=>g x*c := (h.mul (.const c)).to (by simp)
    refine congrFun (Hd.eq (g:=fun x=>UP _ (Matrix.vecCons x y)) ?_) _
    --> ⊢ Hd k … fun x => UP … (Matrix.vecCons x y)
    simp only [UP,Matrix.cons_val]
    --> ⊢ Hd k (fun x => ∑ i ∈ range um, ∑ j ∈ range um, ∑ a ∈ range um, ∑ b ∈ range um, ud i j a b * (uo i x * uo j (y 0) * uo a (y 1) * uo b (y 2))) fun x => ∑ i ∈ range um, ∑ j ∈ range um, ∑ a ∈ range um, ∑ b ∈ range um, ud i j a b * ((∑ p ∈ range un, uc i p * pd k (ug p) x) * uo j (y 0) * uo a (y 1) * uo b (y 2))
    exact S fun _ _=>S fun _ _=>S fun _ _=>S fun _ _=>L (R (R (R (S fun p h=>L ((ugD h).t.hd k)))))
  let G:(ℕ→ℕ→ℝ)→ₗ[ℝ]ℝ:=⟨⟨fun m=>GG fun i k j l=>(∑p∈range un,uc i p*∑q∈range un,uc k q*m p q)*oS j l,fun _ _=>by simp only [GG,Pi.add_apply,mul_add,add_mul,sum_add_distrib]⟩,fun _ _=>by simp [GG,mul_sum,sum_mul];sc;/-> x✝ : ℕ → ℕ → ℝ;  i✝⁵ : ℕ;  a✝⁵ : i✝⁵ ∈ range um;  i✝⁴ : ℕ;  a✝⁴ : i✝⁴ ∈ range um;  i✝³ : ℕ;  a✝³ : i✝³ ∈ range um;  i✝² : ℕ;  a✝² : i✝² ∈ range um;  i✝¹ : ℕ;  a✝¹ : i✝¹ ∈ range un;  i✝ : ℕ;  a✝ : i✝ ∈ range un  ⊢ G3 i✝⁵ i✝⁴ i✝³ i✝² * (uc i✝⁵ i✝¹ * (uc i✝³ i✝ * (x✝¹ * x✝ i✝¹ i✝)) * oS i✝⁴ i✝²) = x✝¹ * (G3 i✝⁵ i✝⁴ i✝³ i✝² * (uc i✝⁵ i✝¹ * (uc i✝³ i✝ * x✝ i✝¹ i✝) * oS i✝⁴ i✝²)) -/ ring⟩
  let t (k:Fin 3) (p q):=uS p q*((ub p k-2*ua p*uP p q k)*(ub q k-2*ua q*uP p q k)+2*ua p*ua q/(ua p+ua q))
  have n:HI (fun x=>UP uo x^2) uD := (UP1 uSI).to (fun _=>one_mul _) rfl
  have k (k):HI (fun x=>pD 0 k (UP uo) x^2) (G (t k)) := (UP1 (uTI k)).to (fun _=>by rw [d,one_mul]) rfl
  have v:HI (fun x=>SN Vl (x 0)*UP uo x^2) (G ((0.50003:ℝ)•∑k,t k-uH)) := UP1 uVI
  rw [map_sub,map_smul,map_sum,show G uH=uA from rfl,smul_eq_mul] at v
  --> v : HI (fun x => SN Vl (x 0) * UP uo x ^ 2) (0.50003 * ∑ x, G (t x) - uA)
  have w:HI (fun x=>Vg (rr (x 0) (x 1))*UP uo x^2) uB := UPI (B:=fun p=>Vg (rr p.1 p.2)) (m:=E5) fun i k j l=>by rw [←E5e];/-> i k j l : ℕ  ⊢ HI (fun p => Vg (rr p.1 p.2) * (uo i p.1 * uo k p.1 * (uo j p.2 * uo l p.2))) (EK 27 vc va (fun x => uo i x * uo k x) fun x => uo j x * uo l x) -/ exact EKi vc (fun w h=>(vv w h).1) ((uoD i).mul (uoD k).t) ((uoD j).mul (uoD l).t)
  have b:=(((w.mul 6).sub (v.mul 4)).add (n.mul (enuc-E))).to (g:=fun x=>UB E x*UP uo x^2) (fun x=>by rw [UB,rrs];ring) rfl
  --> b : HI (fun x => UB E x * UP uo x ^ 2) (6 * uB - 4 * (0.50003 * ∑ x, G (t x) - uA) + (enuc - E) * uD)
  obtain ⟨g,a,s,c⟩:=cutoff UPs UPy n.1 (fun i=>(k i).1) b.1 (by
    --> ⊢ (2.00012 * ∫ (x : Y), KE 0 (UP uo) x) + Ex (UP uo) (UB E) < 0
    simp only [KE,Ex];rw [b.2,(HI.sum univ fun i _=>k i).2]
    --> ⊢ 2.00012 * ∑ i, G (t i) + (6 * uB - 4 * (0.50003 * ∑ x, G (t x) - uA) + (enuc - E) * uD) < 0
    rw [upp,←lt_sub_iff_add_lt,div_lt_iff₀ p] at e;/-> e : 4 * uA + 6 * uB < (E - enuc) * uD -/ linarith)
  --> g : Y → ℝ;  a : SC g;  s : Sy g;  c : (2.00012 * ∫ (x : Y), KE 0 g x) + Ex g (UB E) < 0
  exact ⟨g,a,s,by linarith [a.up E]⟩

end Z
end
noncomputable section
namespace Z
open MeasureTheory Finset Numerics
open Real hiding sqrt
set_option maxHeartbeats 400000
set_option autoImplicit false
def Pf (x:X):Space := !₂[√6/3*x 1+√3/3*x 2,√2/2*x 0-√6/6*x 1+√3/3*x 2,-(√2/2*x 0)-√6/6*x 1+√3/3*x 2]
def Ui:Space≃ₗᵢ[ℝ]Space := LinearIsometry.toLinearIsometryEquiv
  {toFun:=fun x=>Pf x.ofLp
   map_add':=fun x y=>by ext i;/-> i : Fin 3  ⊢ (Pf (x + y).ofLp).ofLp i = (Pf x.ofLp + Pf y.ofLp).ofLp i -/ fin_cases i <;> simp [Pf] <;> ring
   map_smul':=fun x y=>by ext i;/-> i : Fin 3  ⊢ (Pf (x • y).ofLp).ofLp i = ((RingHom.id ℝ) x • Pf y.ofLp).ofLp i -/ fin_cases i <;> simp [Pf] <;> ring
   norm_map':=fun x=>by simp only [EuclideanSpace.norm_eq];congr 1;simp [Pf,Fin.sum_univ_three];ring_nf;simp;ring} rfl
def Pe:X≃L[ℝ]Space := (EuclideanSpace.equiv (Fin 3) ℝ).symm.trans Ui.toContinuousLinearEquiv
lemma Pee (x):Pe x=Pf x := rfl
def PY:Y≃L[ℝ](Fin 4→Space) := .piCongrRight fun _=>Pe
lemma PYe (x i):PY x i=Pe (x i) := rfl
lemma PYi (f:(Fin 4→Space)→ℝ):∫x,f x=∫x,f (PY x) :=
  (MeasurePreserving.integral_comp (f:=PY) (volume_preserving_pi fun _=>Ui.measurePreserving.comp (PiLp.volume_preserving_toLp _)) PY.toHomeomorph.measurableEmbedding f).symm
lemma Pn (x y):‖Pe x-Pe y‖=√(rr y x) := by rw [←map_sub];refine (Ui.norm_map _).trans ?_;/-> ⊢ ‖↑↑(EuclideanSpace.equiv (Fin 3) ℝ).symm (x - y)‖ = √(rr y x) -/ simp [EuclideanSpace.norm_eq,rr]
lemma nuc:nuclei=[(1,Pe (nu 0 0)),(1,Pe (nu 2 0)),(1,Pe (nu 1 0)),(1,Pe (nu 0 1)),(1,Pe (nu 2 1)),(1,Pe (nu 1 1))] := by
  simp [nuclei,Pee,Pf,nu,nc];ring_nf;norm_num
lemma nre:nuclearRepulsion nuclei=enuc := by
  simp [nuclei,nuclearRepulsion,EuclideanSpace.norm_eq,Fin.sum_univ_three,enuc];ring_nf
lemma stI (ψ):states.IsState ψ↔SC (fun x=>ψ (PY x))∧Sy (fun x=>ψ (PY x))∧∫x,ψ (PY x)^2=1 := by
  have a:SC (fun x=>ψ (PY x))↔ContDiff ℝ (⊤:ℕ∞) ψ∧HasCompactSupport ψ :=
    ⟨fun h=>⟨PY.contDiff_comp_iff.1 h.s,by simpa [Function.comp_def] using h.c.comp_homeomorph PY.symm.toHomeomorph⟩,fun h=>⟨h.1.comp PY.contDiff,h.2.comp_homeomorph PY.toHomeomorph⟩⟩
  have g (x:Y):PY (fun i=>rf 1 (rf 2 (x i)))=(fun r:Space=> !₂[-r 0,-r 2,-r 1])∘PY x := by simp only [show ∀v:X,rf 1 (rf 2 v)=fun k=>sg 1 k*(sg 2 k*v k) from fun _=>rfl];ext i k;/-> i : Fin 4;  k : Fin 3  ⊢ (PY (fun i k => sg 1 k * (sg 2 k * x i k)) i).ofLp k = ((… ∘ PY x) i).ofLp k -/ fin_cases k <;> simp [rfe,sg,PYe,Pee,Pf,rfe,sg] <;> ring
  have b:Sy (fun x=>ψ (PY x))↔states.Allowed ψ := and_congr
    ⟨fun h i j n _=>PY.surjective.forall.2 (h i j n),fun h i j n x=>h i j n (by simp) (PY x)⟩ (by simp only [g,HasSign,neg_one_mul];/-> ⊢ (∀ (x : Y), ψ ((fun r => !₂[-r.ofLp 0, -r.ofLp 2, -r.ofLp 1]) ∘ PY x) = -ψ (PY x)) ↔ ∀ (x : Fin 4 → Space), ψ ((fun r => !₂[-r.ofLp 0, -r.ofLp 2, -r.ofLp 1]) ∘ x) = -ψ x -/ rw [PY.surjective.forall])
  rw [a,b,Particles.IsState,PYi,and_assoc]
variable [Fact Facts]
lemma enE {ψ} (h:states.IsState ψ):states.energy ψ=En fun x=>ψ (PY x) := by
  obtain ⟨a,b,-⟩:=(stI ψ).1 h
  --> a : SC fun x => ψ (PY x);  b : Sy fun x => ψ (PY x)
  rw [←a.en b,Particles.energy,PYi];congr 1;ext x
  --> x : Y
  --> ⊢ kinetic states.mass ψ (PY x) + states.potential (PY x) * ψ (PY x) ^ 2 = ∑ i, (KE i (fun x => ψ (PY x)) x / 2 + (∑ j < i, iv (rr (x j) (x i)) - SN iv (x i)) * ψ (PY x) ^ 2) + enuc * ψ (PY x) ^ 2
  have k (i):KE i (fun x=>ψ (PY x)) x=∑k,fderiv ℝ ψ (PY x) (Pi.single i (EuclideanSpace.single k 1))^2 := by
    let L:=(fderiv ℝ ψ (PY x)).comp (ContinuousLinearMap.single ℝ (fun _=>Space) i)
    have:=(((EuclideanSpace.basisFun (Fin 3) ℝ).map Ui).norm_dual L).symm.trans ((EuclideanSpace.basisFun (Fin 3) ℝ).norm_dual L)
    --> this : ∑ i, L (((EuclideanSpace.basisFun (Fin 3) ℝ).map Ui) i) ^ 2 = ∑ i, L ((EuclideanSpace.basisFun (Fin 3) ℝ) i) ^ 2
    have e (k):PY (Pi.single i (Pi.single k 1))=Pi.single i (Ui (EuclideanSpace.single k 1)) := by
      funext j;rw [PYe];by_cases e:j=i;simp [e];rfl;/-> j : Fin 4;  e : ¬j = i  ⊢ Pe (Pi.single i (Pi.single k 1) j) = Pi.single i (Ui (EuclideanSpace.single k 1)) j -/ simp [e]
    have d:fderiv ℝ (fun x=>ψ (PY x)) x=_ := PY.comp_right_fderiv (f:=ψ)
    --> d : fderiv ℝ (fun x => ψ (PY x)) x = fderiv ℝ ψ (PY x) ∘SL ↑PY
    simpa [KE,pD,d,e,L] using this
  change kinetic (fun _=>1) ψ _+(coulomb nuclei _+nuclearRepulsion nuclei)*_=_
  --> ⊢ kinetic (fun x => 1) ψ (PY x) + (coulomb nuclei (PY x) + nuclearRepulsion nuclei) * ψ (PY x) ^ 2 = …
  rw [nre,add_mul,←add_assoc,kinetic,coulomb,sum_mul,←sum_add_distrib];congr 1;sc
  --> i✝ : Fin 4;  a✝ : i✝ ∈ univ
  --> ⊢ ∑ k, (fderiv ℝ ψ (PY x)) (Pi.single i✝ (EuclideanSpace.single k 1)) ^ 2 / (2 * 1) + (∑ j < i✝, 1 / ‖PY x i✝ - PY x j‖ - (List.map (fun n => n.1 / ‖PY x i✝ - n.2‖) nuclei).sum) * ψ (PY x) ^ 2 = KE i✝ (fun x => ψ (PY x)) x / 2 + (∑ j < i✝, iv (rr (x j) (x i✝)) - SN iv (x i✝)) * ψ (PY x) ^ 2
  rw [k,←sum_div];simp [nuc,PYe,Pn,SN,iv,sum_range_succ,-mul_eq_mul_right_iff];ring
lemma upS {E} (p:0<uD) (e:upp<E):∃ψ,states.IsState ψ∧states.energy ψ<E := by
  obtain ⟨g,a,s,l⟩:=upper p e
  --> g : Y → ℝ;  a : SC g;  s : Sy g;  l : En g < E * ∫ (x : Y), g x ^ 2
  have n:0<∫x,g x^2 := by
    by_cases z:∀x,g x=0
    --> z : ∀ (x : Y), g x = 0
    · simp [funext z,En,Ex,KE,pD] at l
    --> z : ¬∀ (x : Y), g x = 0
    obtain ⟨x,z⟩:=not_forall.1 z
    --> x : Y;  z : ¬g x = 0
    exact integral_pos_of_integrable_nonneg_nonzero (x:=x) (a.s.continuous.pow 2) a.n.1 (fun _=>sq_nonneg _) (pow_ne_zero 2 z)
  obtain ⟨c,q⟩:∃c:ℝ,c^2=(∫x,g x^2)⁻¹ := ⟨_,Real.sq_sqrt (inv_pos.2 n).le⟩
  have S:states.IsState fun x=>c*g (PY.symm x) := by
    simp only [stI,PY.symm_apply_apply]
    --> ⊢ (SC fun x => c * g x) ∧ (Sy fun x => c * g x) ∧ ∫ (x : Y), (c * g x) ^ 2 = 1
    exact ⟨⟨contDiff_const.mul a.s,a.c.mul_left⟩,⟨fun i j n x=>by simp [s.1 i j n],fun x=>by simp [s.2]⟩,by simp [mul_pow,integral_const_mul,q,n.ne']⟩
  refine ⟨_,S,?_⟩;simp only [enE S,PY.symm_apply_apply]
  --> ⊢ (En fun x => c * g x) < E
  have:En (fun x=>c*g x)=c^2*En g := by
    simp only [En,Ex,KE,pD,fderiv_const_mul (a.s.differentiable (by simp) _),ContinuousLinearMap.smul_apply,smul_eq_mul,mul_pow,mul_left_comm (iv _),←mul_sum,integral_const_mul];ring
  rwa [this,q,inv_mul_lt_iff₀' n]
lemma lowF {f} (h:SC f) (s:Sy f) (n:∫x,f x^2=1):low≤En f := by
  obtain ⟨R,r⟩:=h.c.isBounded.subset_closedBall 0
  --> R : ℝ;  r : tsupport f ⊆ Metric.closedBall 0 R
  have fc:=h.s.continuous
  --> fc : Continuous f
  letI C:Cx:=⟨R,fun i=>(orb i).1,fun i=>(dD _).t.c,obe R,fun x y z w=>f ![x,y,z,w],by fun_prop⟩
  have pe (x y z w):f ![x,y,z,w]=ps x y z w := rfl
  have O (i x):(orb i).1 x=ph i x := rfl
  have A:AS ps := fun x y z w=>by
    --> x y z w : X  ⊢ ps y x z w = -ps x y z w ∧ ps x z y w = -ps x y z w ∧ ps x y w z = -ps x y z w
    refine ⟨.trans ?_ (s.1 0 1 (by decide) _),.trans ?_ (s.1 1 2 (by decide) _),.trans ?_ (s.1 2 3 (by decide) _)⟩ <;> refine congrArg f (funext fun i=>?_) <;> fin_cases i <;> rfl
  have Z {t} (m:t∉Metric.closedBall 0 R) (x y z):ps t x y z=0∧ps x t y z=0∧ps x y t z=0∧ps x y z t=0 := by
    have u (v:Y) (i) (e:v i=t):f v=0 := image_eq_zero_of_notMem_tsupport fun k=>m (e▸mem_closedBall_zero_iff.2 ((norm_le_pi_norm v i).trans (mem_closedBall_zero_iff.1 (r k))))
    exact ⟨u _ 0 rfl,u _ 1 rfl,u _ 2 rfl,u _ 3 rfl⟩
  have J {u v:X→ℝ} (z:∀x,x∉Metric.closedBall 0 R→v x=0) (e:∀x,u x=v x):JI u=∫x,v x := (Je e).trans (setIntegral_eq_integral_of_forall_compl_eq_zero z)
  have W {u:(Fin 3→X)→ℝ} {v} (h:HI u v):∫w,∫z,∫y,u ![y,z,w]=v := by
    have:=h.fub.fub.fub.2;/-> this : ∫ (x : Fin 0 → X), (fun y => ∫ (x : X) (x_1 : X) (x_2 : X), u (Matrix.vecCons x_2 (Matrix.vecCons x_1 (Matrix.vecCons x y)))) x = v -/ rwa [Measure.volume_pi_eq_dirac ![],integral_dirac] at this
  have Q (B) (k:Continuous B):J4 (fun x y z w=>B ![x,y,z,w]*ps x y z w^2)=Ex f B := by
    rw [←W (h.i B k).fub];iterate 4 refine J (fun _ m=>by simp [pe,Z m]) fun _=>?_
    --> x✝³ x✝² x✝¹ x✝ : X
    --> ⊢ (fun x y z w => B ![x, y, z, w] * ps x y z w ^ 2) x✝ x✝¹ x✝² x✝³ = B ![x✝, x✝¹, x✝², x✝³] * f ![x✝, x✝¹, x✝², x✝³] ^ 2
    rfl
  have L:=lowJ O A (par4 O A fun x y z w=>.trans (congrArg f (funext fun i=>by fin_cases i <;> rfl)) (s.2 ![x,y,z,w])) (by simpa [Ex,n,J4,ρ0] using Q (fun _=>1) continuous_const)
  --> L : low ≤ enuc - 3.004 + 4 * ∑ i ∈ range M, ∑ k ∈ range M, hh i k * ρ1 i k + 6 * J4 fun x y z w => (Kg (rr x y))⁻¹ * ps x y z w ^ 2
  have kp (x y):0<Kg (rr x y) := by simpa [rr0] using (kgP (Real.sqrt_nonneg (rr x y))).2
  have kC:Continuous fun x:Y=>(Kg (rr (x 0) (x 1)))⁻¹ := Continuous.inv₀ (by unfold Kg;fun_prop) fun _=>(kp _ _).ne'
  have a:=(h.i _ kC).le ((hi (h.cou (continuous_apply 0)).1).add (h.n.mul 0.002)) ((aer (continuous_apply 0)).mono fun x (e:0<rr (x 1) (x 0))=>by
    --> x : Y;  e : 0 < rr (x 1) (x 0)
    --> ⊢ (Kg (rr (x 0) (x 1)))⁻¹ * f x ^ 2 ≤ iv (rr (Fin.tail x 0) (x 0)) * f x ^ 2 + 2e-3 * f x ^ 2
    rw [←add_mul,rrs];refine mul_le_mul_of_nonneg_right ?_ (sq_nonneg _)
    --> ⊢ (Kg (rr (x 1) (x 0)))⁻¹ ≤ iv (rr (Fin.tail x 0) (x 0)) + 2e-3
    have p:=Real.sqrt_pos.2 e;have:=(kgP p.le).1;rw [Real.sq_sqrt e.le] at this
    --> p : 0 < √(rr (x 1) (x 0))
    --> this : √(rr (x 1) (x 0)) / (1 + 2e-3 * √(rr (x 1) (x 0))) ≤ Kg (rr (x 1) (x 0))
    refine (inv_anti₀ (by positivity) this).trans_eq ?_;change _=1/√(rr (x 1) (x 0))+_;/-> ⊢ (√(rr (x 1) (x 0)) / (1 + 2e-3 * √(rr (x 1) (x 0))))⁻¹ = 1 / √(rr (x 1) (x 0)) + 2e-3 -/ field_simp)
  --> a : (Ex f fun x => (Kg (rr (x 0) (x 1)))⁻¹) ≤ (∫ (x : Fin (3 + 1) → X), iv (rr (Fin.tail x 0) (x 0)) * f x ^ 2) + 2e-3 * ∫ (x : Y), f x ^ 2
  rw [←Q _ kC,n] at a
  --> a : (J4 fun x y z w => (Kg (rr (![x, y, z, w] 0) (![x, y, z, w] 1)))⁻¹ * ps x y z w ^ 2) ≤ … + 2e-3 * 1
  change J4 (fun x y z w=>(Kg (rr x y))⁻¹*ps x y z w^2)≤Ex f (fun x=>iv (rr (x 1) (x 0)))+_ at a
  --> a : (J4 fun x y z w => (Kg (rr x y))⁻¹ * ps x y z w ^ 2) ≤ (Ex f fun x => iv (rr (x 1) (x 0))) + 2e-3 * 1
  have b:=sum_le_sum (s:=range 3) fun n _=>sum_le_sum (s:=range 2) fun m _=>(h.cou (continuous_const (y:=nu n m))).2
  --> b : (∑ i ∈ range 3, ∑ i_1 ∈ range 2, Ex f fun x => iv (rr (nu i i_1) (x 0))) ≤ ∑ i ∈ range 3, ∑ i_1 ∈ range 2, ((Ex f fun x => Vg (rr (nu i i_1) (x 0))) + dl * (4 * ∫ (x : Y), KE 0 f x))
  have I (i k):HI (fun y:Fin 3→X=>a1 i (y 0) (y 1) (y 2)*a1 k (y 0) (y 1) (y 2)) (ρ1 i k) := by
    have I:Integrable fun y:Fin 3→X=>a1 i (y 0) (y 1) (y 2)*a1 k (y 0) (y 1) (y 2) := Continuous.integrable_of_hasCompactSupport (by fun_prop) (.intro (isCompact_univ_pi fun _=>isCompact_closedBall 0 R) fun y m=>by
      --> y : Fin 3 → X;  m : y ∉ Set.univ.pi fun x => Metric.closedBall 0 R
      --> ⊢ a1 i (y 0) (y 1) (y 2) * a1 k (y 0) (y 1) (y 2) = 0
      rw [Set.mem_univ_pi,not_forall] at m;obtain ⟨j,m⟩:=m
      --> j : Fin 3;  m : y j ∉ Metric.closedBall 0 R
      rcases (by omega:j=0∨j=1∨j=2) with rfl|rfl|rfl <;> simp [a1,JI,Z m])
    refine ⟨I,?_⟩;rw [←W (hi I)];symm;iterate 3 refine J (fun _ m=>by simp [a1,JI,Z m]) fun _=>?_
    --> x✝² x✝¹ x✝ : X
    --> ⊢ a1 i x✝ x✝¹ x✝² * a1 k x✝ x✝¹ x✝² = a1 i (![x✝, x✝¹, x✝²] 0) (![x✝, x✝¹, x✝²] 1) (![x✝, x✝¹, x✝²] 2) * a1 k (![x✝, x✝¹, x✝²] 0) (![x✝, x✝¹, x✝²] 1) (![x✝, x✝¹, x✝²] 2)
    rfl
  have V:=HI.sum (range 3) fun n _=>.sum (range 2) fun m _=>h.i fun x=>Vg (rr (nu n m) (x 0))
  --> V : HI (fun x => ∑ i ∈ range 3, ∑ i_1 ∈ range 2, Vg (rr (nu i i_1) (x 0)) * f x ^ 2) (∑ i ∈ range 3, ∑ i_1 ∈ range 2, Ex f fun x => Vg (rr (nu i i_1) (x 0)))
  have c:=(HI.sum (range M) fun i _=>.sum (range M) fun k _=>(I i k).mul (hh i k)).le (((h.k.mul tau).add ((h.n.mul 0.64).sub V)).fub.add (h.n.fub.mul 0.108)) (.of_forall fun y=>by
    --> y : Fin 3 → X
    --> ⊢ ∑ i ∈ range M, ∑ i_1 ∈ range M, hh i i_1 * (a1 i (y 0) (y 1) (y 2) * a1 i_1 (y 0) (y 1) (y 2)) ≤ (∫ (x : X), tau * KE 0 f (Matrix.vecCons x y) + (0.64 * f (Matrix.vecCons x y) ^ 2 - ∑ i ∈ range 3, ∑ i_1 ∈ range 2, Vg (rr (nu i i_1) (Matrix.vecCons x y 0)) * f (Matrix.vecCons x y) ^ 2)) + 0.108 * ∫ (x : X), f (Matrix.vecCons x y) ^ 2
    have e (i):BB (orb i) ⟨_,h.d y⟩=a1 i (y 0) (y 1) (y 2) := by
      have:y=![y 0,y 1,y 2] := by funext i;/-> i : Fin 3  ⊢ y i = ![y 0, y 1, y 2] i -/ fin_cases i <;> rfl
      rw [Be];dsimp only;conv_lhs=>rw [this]
      --> ⊢ ∫ (x : X), ↑(orb i) x * f ![x, y 0, y 1, y 2] = a1 i (y 0) (y 1) (y 2)
      exact (J (fun _ m=>by simp [pe,Z m]) fun _=>rfl).symm
    --> e : ∀ (i : ℕ), (BB (orb i)) ⟨fun x => f (Matrix.vecCons x y), ⋯⟩ = a1 i (y 0) (y 1) (y 2)
    refine le_trans (le_of_eq ?_) ((oneB ⟨_,h.d y⟩).trans_eq ?_)
    --> ⊢ … = ∑ k ∈ range M, ∑ l ∈ range M, (BB (orb k)) ⟨fun x => f (Matrix.vecCons x y), ⋯⟩ * hh k l * (BB (orb l)) ⟨fun x => f (Matrix.vecCons x y), ⋯⟩
    · sc;rw [e,e];/-> i✝¹ : ℕ;  a✝¹ : i✝¹ ∈ range M;  i✝ : ℕ;  a✝ : i✝ ∈ range M  ⊢ hh i✝¹ i✝ * (a1 i✝¹ (y 0) (y 1) (y 2) * a1 i✝ (y 0) (y 1) (y 2)) = a1 i✝¹ (y 0) (y 1) (y 2) * hh i✝¹ i✝ * a1 i✝ (y 0) (y 1) (y 2) -/ ring
    --> ⊢ qf ↑⟨fun x => f (Matrix.vecCons x y), ⋯⟩ + 0.108 * (BB ⟨fun x => f (Matrix.vecCons x y), ⋯⟩) ⟨fun x => f (Matrix.vecCons x y), ⋯⟩ = …
    rw [Be];/-> ⊢ … + 0.108 * ∫ (x : X), ↑… x * ↑… x = … -/ simp only [qf,ke,KE,pDs h.s,SN,sub_mul,sum_mul,sq,Matrix.cons_val_zero])
  --> c : ∑ i ∈ range M, ∑ i_1 ∈ range M, hh i i_1 * ρ1 i i_1 ≤ (tau * ∫ (x : Y), KE 0 f x) + ((0.64 * ∫ (x : Y), f x ^ 2) - ∑ i ∈ range 3, ∑ i_1 ∈ range 2, Ex f fun x => Vg (rr (nu i i_1) (x 0))) + 0.108 * ∫ (x : Y), f x ^ 2
  simp only [sum_add_distrib,sum_const,card_range,nsmul_eq_mul,dl,tau,n,En,Nat.cast_ofNat] at b c ⊢;/-> b : … ≤ (∑ x ∈ range 3, ∑ x_1 ∈ range 2, Ex f fun x_2 => Vg (rr (nu x x_1) (x_2 0))) + 3 * (2 * (25e-7 * (4 * ∫ (x : Y), KE 0 f x)));  c : … ≤ (0.49994 * ∫ (x : Y), KE 0 f x) + (0.64 * 1 - …) + 0.108 * 1  ⊢ low ≤ (((2 * ∫ (x : Y), KE 0 f x) + 6 * Ex f fun x => iv (rr (x 1) (x 0))) - 4 * ∑ n ∈ range 3, ∑ m ∈ range 2, Ex f fun x => iv (rr (nu n m) (x 0))) + enuc * 1 -/ linarith
lemma final {a b} (l:a≤low) (p:0<uD) (u:upp<b):Claim a∧¬Claim b := by
  obtain ⟨ψ,s,e⟩:=upS p u
  --> ψ : (Fin 4 → Space) → ℝ;  s : states.IsState ψ;  e : states.energy ψ < b
  have B:∀E∈states.energy '' {ψ|states.IsState ψ},a≤E := by
    rintro _ ⟨f,h,rfl⟩;obtain ⟨x,y,z⟩:=(stI f).1 h;rw [enE h];/-> f : (Fin 4 → Space) → ℝ;  h : f ∈ {ψ | states.IsState ψ};  x : SC fun x => f (PY x);  y : Sy fun x => f (PY x);  z : ∫ (x : Y), f (PY x) ^ 2 = 1  ⊢ a ≤ En fun x => f (PY x) -/ exact l.trans (lowF x y z)
  exact ⟨le_csInf ⟨_,ψ,s,rfl⟩ B,not_le.2 ((csInf_le ⟨a,B⟩ ⟨ψ,s,rfl⟩).trans_lt e)⟩

end Z
end
theorem main : Facts → Claim (-1.37044) ∧ ¬Claim (-1.334519) :=
  fun h => haveI : Fact Facts := ⟨h⟩; Z.final Z.F_low Z.F_upp.1 Z.F_upp.2
```
